# Energy of the icosahedral cluster Ar₁₃: bounds proved in Lean

## Problem

I want rigorous lower and upper bounds on the ground-state energy of the icosahedral cluster Ar₁₃, in hartree. It has 234 electrons, whose total spin is free. The Hamiltonian is the nonrelativistic Coulomb one, with fixed point nuclei, and the energy includes their repulsion. The Lean file below gives their positions in bohr.

## Result

The exact value is between -7170.9419 and -6845.2565. The bounds differ by 4.5% of the size of the lower one.

## The claim in Lean 4

```lean
import Mathlib

open MeasureTheory

abbrev Space := EuclideanSpace ℝ (Fin 3)

/-- `N` quantum particles: their masses, their potential energy, and a condition on their wave function. -/
structure Particles (N : ℕ) where
  mass : Fin N → ℝ
  potential : (Fin N → Space) → ℝ
  Allowed : ((Fin N → Space) → ℝ) → Prop

def Particles.IsState {N : ℕ} (S : Particles N) (ψ : (Fin N → Space) → ℝ) : Prop :=
  ContDiff ℝ (⊤ : ℕ∞) ψ ∧ HasCompactSupport ψ ∧ S.Allowed ψ ∧ ∫ x, ψ x ^ 2 = 1

noncomputable def kinetic {N : ℕ} (mass : Fin N → ℝ) (ψ : (Fin N → Space) → ℝ)
    (x : Fin N → Space) : ℝ :=
  ∑ i, ∑ k, fderiv ℝ ψ x (Pi.single i (EuclideanSpace.single k 1)) ^ 2 / (2 * mass i)

noncomputable def Particles.energy {N : ℕ} (S : Particles N) (ψ : (Fin N → Space) → ℝ) : ℝ :=
  ∫ x, (kinetic S.mass ψ x + S.potential x * ψ x ^ 2)

noncomputable def Particles.groundEnergy {N : ℕ} (S : Particles N) : ℝ :=
  sInf (S.energy '' {ψ | S.IsState ψ})

/-- The Pauli principle for electrons, of which the first `up` have spin up and the rest spin down. -/
def Pauli {N : ℕ} (up : ℕ) (ψ : (Fin N → Space) → ℝ) : Prop :=
  ∀ i j : Fin N, i ≠ j → (i.val < up ↔ j.val < up) → ∀ x, ψ (x ∘ Equiv.swap i j) = -ψ x

/-- The Coulomb energy of electrons at `x`, among nuclei given as (charge, position). -/
noncomputable def coulomb {N : ℕ} (nuclei : List (ℝ × Space)) (x : Fin N → Space) : ℝ :=
  ∑ i, ((∑ j ∈ Finset.Iio i, 1 / ‖x i - x j‖) - (nuclei.map fun n => n.1 / ‖x i - n.2‖).sum)

/-- The Coulomb repulsion of the nuclei, with each pair counted once. -/
noncomputable def nuclearRepulsion : List (ℝ × Space) → ℝ
  | [] => 0
  | n :: rest => (rest.map fun m => n.1 * m.1 / ‖n.2 - m.2‖).sum + nuclearRepulsion rest

/-- `N` electrons, `up` of them with spin up, among fixed nuclei. -/
noncomputable def molecule (N up : ℕ) (nuclei : List (ℝ × Space)) : Particles N where
  mass _ := 1
  potential x := coulomb nuclei x + nuclearRepulsion nuclei
  Allowed := Pauli up

/-- The same particles, with a further condition on their wave function. -/
def Particles.restrict {N : ℕ} (S : Particles N) (P : ((Fin N → Space) → ℝ) → Prop) : Particles N :=
  { S with Allowed := fun ψ => S.Allowed ψ ∧ P ψ }

/-- The same particles, with `V` added to their potential energy. -/
def Particles.perturb {N : ℕ} (S : Particles N) (V : (Fin N → Space) → ℝ) : Particles N :=
  { S with potential := fun x => S.potential x + V x }

/-- The energy levels, by the min-max principle. They are counted from 0, with multiplicity. -/
noncomputable def Particles.level {N : ℕ} (S : Particles N) (k : ℕ) : ℝ :=
  sInf {E | ∃ ψ : Fin (k + 1) → (Fin N → Space) → ℝ, ∀ c : Fin (k + 1) → ℝ, ∑ a, c a ^ 2 = 1 →
    S.IsState (∑ a, c a • ψ a) ∧ S.energy (∑ a, c a • ψ a) ≤ E}

noncomputable def mean {N : ℕ} (f ψ : (Fin N → Space) → ℝ) : ℝ :=
  ∫ x, f x * ψ x ^ 2

/-- The value of `A` in the ground state, or its least value if there are several: the lower limit of
`A ψ` as the energy of `ψ` tends to the lowest. -/
noncomputable def Particles.groundValue {N : ℕ} (S : Particles N) (A : ((Fin N → Space) → ℝ) → ℝ) : ℝ :=
  sSup {a | ∃ ε > 0, ∀ ψ, S.IsState ψ → S.energy ψ ≤ S.groundEnergy + ε → a ≤ A ψ}

noncomputable def nuclei : List (ℝ × Space) :=
  [(18, !₂[0, 0, 0]), (18, !₂[-6.04, 0, -3.733]), (18, !₂[0, 3.733, -6.04]),
   (18, !₂[0, -3.733, 6.04]), (18, !₂[6.04, 0, 3.733]), (18, !₂[0, 3.733, 6.04]),
   (18, !₂[-3.733, 6.04, 0]), (18, !₂[3.733, -6.04, 0]), (18, !₂[0, -3.733, -6.04]),
   (18, !₂[6.04, 0, -3.733]), (18, !₂[3.733, 6.04, 0]), (18, !₂[-3.733, -6.04, 0]),
   (18, !₂[-6.04, 0, 3.733])]

noncomputable def quantity : ℝ :=
  (molecule 234 117 nuclei).groundEnergy

def Claim (bound : ℝ) : Prop :=
  bound ≤ quantity
```

## Numerical facts

These assertions were checked in ball arithmetic. The proof assumes them, as the proposition `Facts` about exact real numbers, with their definitions in the namespace `Numerics`. A body of `...` stands for an array in the certificate.

```python
bits = 1600
def wt(j: Nat) -> Real: ...
def sb(k: Nat) -> Real: ...
def sc(k: Nat) -> Real: ...
def ra(c: Nat, j: Nat) -> Real: ...
def pp(l: Nat, k: Nat, c: Nat) -> Real: ...
def mu() -> Real: ...
def hf(l: Nat, a: Nat, k: Nat) -> Real: ...

# Upper bound: a determinant of polynomial orbitals in disjoint balls.
RR = 3.55
@table(420)
def Rp(i: Nat) -> Real:
    return RR ** (i + 1) / (real(i) + 1)
@table(2, 3, 96)
def raw(l: Nat, a: Nat, i: Nat) -> Real:
    return 0 if i == 1 else (hf(l, a, 0) if i == 0 else sum(hf(l, a, k + 1) * (-1) ** (k + i) * choose(k, i - 2) * choose(k + i - 2, i - 2) for k in range(94)) / RR ** (i - 2))
def cut(i: Nat) -> Real:
    return RR ** 4 if i == 0 else (-2 * RR ** 2 if i == 2 else (1 if i == 4 else 0))
@table(2, 3, 100)
def f0(l: Nat, a: Nat, k: Nat) -> Real:
    return sum((cut(i) * raw(l, a, j) if i + j == k else 0) for i in range(5) for j in range(96))
@table(2, 3, 3)
def gm(l: Nat, a: Nat, b: Nat) -> Real:
    return sum(f0(l, a, i) * f0(l, b, j) * Rp(i + j + (2 * l + 2)) for i in range(100) for j in range(100))
def gx(l: Nat) -> Real:
    return gm(l,0,1)/gm(l,0,0)
def gy(l: Nat) -> Real:
    return gm(l,0,2)/gm(l,0,0)
def d1(l: Nat) -> Real:
    return gm(l,1,1)-gx(l)*gm(l,0,1)
def gz(l: Nat) -> Real:
    return (gm(l,1,2)-gy(l)*gm(l,0,1))/d1(l)
def dd(l: Nat, a: Nat) -> Real:
    return gm(l,0,0) if a == 0 else d1(l) if a == 1 else gm(l,2,2)-gy(l)**2*gm(l,0,0)-gz(l)**2*d1(l)
def tt(l: Nat, a: Nat, b: Nat) -> Real:
    return 1 if a == b else 0 if a < b else -gx(l) if a == 1 else -gz(l) if b == 1 else gz(l)*gx(l)-gy(l)
assert all(0 < dd(l, a) for l in range(2) for a in range(3))
@table(2, 3, 100)
def co(l: Nat, a: Nat, k: Nat) -> Real:
    return sum(tt(l,a,b)/sqrt(dd(l,a))*f0(l,b,k) for b in range(3))
def dco(l: Nat, a: Nat, k: Nat) -> Real:
    return (real(k) + real(l)) * co(l, a, k)
def kin(l: Nat, a: Nat) -> Real:
    return sum(dco(l, a, i) * dco(l, a, j) * Rp(i + j + (2 * l)) for i in range(100) for j in range(100)) / 2 + real(l) * sum(co(l, a, i) * co(l, a, j) * Rp(i + j + (2 * l)) for i in range(100) for j in range(100))
@table(2, 3, 2, 3, 201)
def pr(l: Nat, a: Nat, m: Nat, b: Nat, k: Nat) -> Real:
    return sum((co(l, a, i) * co(m, b, j) if i + j + (l + m) == k else 0) for i in range(100) for j in range(100))
def den(k: Nat) -> Real:
    return sum(pr(0, a, 0, a, k) for a in range(3)) + 3 * sum(pr(1, a, 1, a, k) for a in range(2))
def ex(L: Nat, l: Nat, m: Nat) -> Real:
    return sum(pr(l, a, m, b, i) * pr(l, a, m, b, j) * Rp(i + j + 4) / (real(j) + real(L) + 3) for a in range(3 - l) for b in range(3 - m) for i in range(201) for j in range(201))
har = sum(den(i) * den(j) * Rp(i + j + 4) / (real(j) + 3) for i in range(201) for j in range(201))
ee = 2 * (2 * har - ex(0, 0, 0) - 2 * ex(1, 0, 1) - 3 * ex(0, 1, 1) - 6 / 5 * ex(2, 1, 1))
att = sum(den(i) * Rp(i + 1) for i in range(201))
tk = sum(kin(0, a) for a in range(3)) + 3 * sum(kin(1, a) for a in range(2))
assert show(13 * (2 * tk - 36 * att + ee)) < -6845.2565

# Lower bound: Onsager smearing over spherical shells, then radial Riccati recursions.
assert all(0 <= wt(j) for j in range(24))
assert sum(wt(j) for j in range(24)) == 1
assert all(0 <= sc(k) and 0 < sb(k) for k in range(180))
assert sum(sc(k) for k in range(180)) == 18
assert all(0 < ra(c, j) for c in range(4001) for j in range(24))
def sgq(t: Real) -> Real:
    return t * abs(t)
def QQ(a: Real, b: Real, d: Real) -> Real:
    return (sgq(d + b + a) - sgq(d + b - a) - sgq(d - b + a) + sgq(d - b - a)) / (8 * a * b)
def ZZ(c: Nat, d: Real) -> Real:
    return 18 - sum(wt(j) * sc(k) * QQ(ra(c, j), sb(k), d) for j in range(24) for k in range(180))
def QF(a: Real, b: Real, d: Real) -> Real:
    return d / b if a + d < b else 1 if a + b < d else d / a if b + d < a else 1 - (a + b - d) ** 2 / (4 * a * b)
def ZF(c: Nat, d: Real) -> Real:
    return 18 - sum(wt(j) * sc(k) * QF(ra(c, j), sb(k), d) for j in range(24) for k in range(180))
@table(4001)
def slf(c: Nat) -> Real:
    return sum(wt(j) * wt(k) * (1 / max(ra(c, j), ra(c, k))) for j in range(24) for k in range(24))
sig = sum(sc(j) * sc(k) * (1 / max(sb(j), sb(k))) for j in range(180) for k in range(180))
nn = 400000
@table(nn + 1)
def rr(i: Nat) -> Real:
    return 3.5499 * exp(9 * (i / nn - 1))
@table(40000)
def Zc(c: Nat) -> Real:
    return ZF(c // 10, rr(10 * c))
@table(40000)
def Bc(c: Nat) -> Real:
    return -12 * (ZF(c // 10, 7.1 - rr(10 * c + 10)) / (7.1 - rr(10 * c + 10))) - slf(c // 10) / 2 - mu()
def hh(i: Nat) -> Real:
    return rr(i + 1) - rr(i)
def ww(l: Nat, i: Nat) -> Real:
    return real(l) * (real(l) + 1) / 2 - Zc(i // 10) * rr(i + 1) + min(Bc(i // 10) * rr(i) ** 2, Bc(i // 10) * rr(i + 1) ** 2)
@table(3, nn)
def ka(l: Nat, i: Nat) -> Real:
    return (rr(i) ** 2 - 4 * abs(ww(l, i)) * hh(i) ** 2) / hh(i)
def pk(l: Nat, k: Nat, i: Nat) -> Real:
    return 0 if l == 2 else pp(l, k, i // 10)
assert all(0 <= ka(l, i) for l in range(3) for i in range(nn))
assert mu() <= -13 * (ZZ(4000, rr(nn)) / rr(nn)) - slf(4000) / 2
assert rr(0) * abs(200 + 12 * (ZZ(0, 3.55) / 3.55) + slf(0) / 2 + mu()) <= 2
def spring(z: Nat, k: Real, a: Real, b0: Real, b1: Real, b2: Real, c00: Real, c01: Real, c02: Real, c11: Real, c12: Real, c22: Real) -> Real:
    return (k - k * k / (a + k)) if z == 0 else (k * b0 / (a + k)) if z == 1 else (k * b1 / (a + k)) if z == 2 else (k * b2 / (a + k)) if z == 3 else (c00 - b0 * b0 / (a + k)) if z == 4 else (c01 - b0 * b1 / (a + k)) if z == 5 else (c02 - b0 * b2 / (a + k)) if z == 6 else (c11 - b1 * b1 / (a + k)) if z == 7 else (c12 - b1 * b2 / (a + k)) if z == 8 else c22 - b2 * b2 / (a + k)
def shift(z: Nat, w: Real, p0: Real, p1: Real, p2: Real, a: Real, b0: Real, b1: Real, b2: Real, c00: Real, c01: Real, c02: Real, c11: Real, c12: Real, c22: Real) -> Real:
    return (a + w + p0 * ((c00 * p0 + c01 * p1 + c02 * p2) - 2 * b0) + p1 * ((c01 * p0 + c11 * p1 + c12 * p2) - 2 * b1) + p2 * ((c02 * p0 + c12 * p1 + c22 * p2) - 2 * b2)) if z == 0 else (b0 - (c00 * p0 + c01 * p1 + c02 * p2)) if z == 1 else (b1 - (c01 * p0 + c11 * p1 + c12 * p2)) if z == 2 else (b2 - (c02 * p0 + c12 * p1 + c22 * p2)) if z == 3 else (c00) if z == 4 else (c01) if z == 5 else (c02) if z == 6 else (c11) if z == 7 else (c12) if z == 8 else c22
def ini(z: Nat) -> Real:
    return -10 * rr(0) ** 2 if z == 0 else (1 if z == 4 or z == 7 or z == 9 else 0)
@table(3, 3 * nn + 1, 10)
def ric(l: Nat, t: Nat, z: Nat) -> Real:
    return ini(z) if t == 0 else (shift(z, ww(l, (t - 1) // 3) * hh((t - 1) // 3), pk(l, 0, (t - 1) // 3) * hh((t - 1) // 3), pk(l, 1, (t - 1) // 3) * hh((t - 1) // 3), pk(l, 2, (t - 1) // 3) * hh((t - 1) // 3), ric(l, t - 1, 0), ric(l, t - 1, 1), ric(l, t - 1, 2), ric(l, t - 1, 3), ric(l, t - 1, 4), ric(l, t - 1, 5), ric(l, t - 1, 6), ric(l, t - 1, 7), ric(l, t - 1, 8), ric(l, t - 1, 9)) if (t - 1) % 3 == 1 else spring(z, ka(l, (t - 1) // 3), ric(l, t - 1, 0), ric(l, t - 1, 1), ric(l, t - 1, 2), ric(l, t - 1, 3), ric(l, t - 1, 4), ric(l, t - 1, 5), ric(l, t - 1, 6), ric(l, t - 1, 7), ric(l, t - 1, 8), ric(l, t - 1, 9)))
assert all(0 < ric(l, 3 * i, 0) + ka(l, i) and 0 < ric(l, 3 * i + 2, 0) + ka(l, i) for l in range(3) for i in range(nn))
assert all(0 <= show(ric(l, 3 * nn, 0)) for l in range(3))
def nrm(l: Nat, k: Nat) -> Real:
    return sum(pk(l, k, i) ** 2 * (1 / rr(i) - 1 / rr(i + 1)) for i in range(nn))
assert -7170.9419 <= show(234 * mu() - 13 * sig / 2 - 26 * sum(nrm(0, k) + 3 * nrm(1, k) for k in range(3)))
```

The certificate's arrays, by value or by size: wt: 24; sb: 180; sc: 180; ra: 4001 × 24; pp: 3 × 3 × 40000; mu = -0.7534642875947337; hf: 2 × 3 × 95.

The calls to `show` printed:

```text
[-6845.256527429093556387045 +/- 3.74e-22]
[0.04661209136591825209004322 +/- 9.48e-28]
[0.01067182620653426897540624 +/- 4.23e-27]
[5.381883329983489828620879 +/- 1.83e-26]
[-7170.941869053034861656745 +/- 1.74e-22]
```

## Proof

Comments that start with `-->` or `/->` are Lean's own output: what is new in the first goal and its hypotheses before the next tactic, apart from very long entries. In them, … is a subterm that hasn't changed since that goal or hypothesis was last shown.

```lean
noncomputable section
section
open Set Metric
abbrev Sp := sphere (0:Space) 1
def sm : Measure Sp := (volume : Measure Space).toSphere
instance : IsFiniteMeasure sm := by unfold sm; infer_instance
instance : NeZero sm := ⟨Measure.toSphere_ne_zero _⟩
def ν : Measure Sp := (sm univ)⁻¹ • sm
instance : IsProbabilityMeasure ν := by unfold ν; infer_instance
def c4 : ℝ := (sm univ).toReal
lemma c4p : 0<c4 := ENNReal.toReal_pos (NeZero.ne _) (measure_ne_top _ _)
lemma nui (f : Sp → ℝ) : ∫ w, f w ∂ν = c4⁻¹ * ∫ w, f w ∂sm := by simp [ν,c4]
lemma sint {f : Sp → ℝ} (h : Continuous f) : Integrable f ν :=
  h.integrable_of_hasCompactSupport (.of_compactSpace _)
macro "si" : tactic => `(tactic| (intros; exact sint (by fun_prop)))
macro "ii" : tactic => `(tactic| (intros; exact Continuous.intervalIntegrable (by fun_prop) _ _))
lemma nsm {r:ℝ} (h:0≤r) (w:Sp) : ‖r • w.1‖=r := by simp [norm_smul,h]
lemma n3 (x:Space) : ‖x‖^2=x 0^2+x 1^2+x 2^2 := by simp [EuclideanSpace.norm_sq_eq,Fin.sum_univ_three]
lemma w3 (w:Sp) : w.1 0^2+w.1 1^2+w.1 2^2=1 := by rw [←n3]; simp
lemma polar {f : Space → ℝ} (h : Integrable f) :
    ∫ x, f x = c4 * ∫ r in Ioi (0:ℝ), r^2 * ∫ w, f (r • w.1) ∂ν := …  -- left out, as it's proved elsewhere
lemma polarR {f : Space → ℝ} (h : Integrable f) {R:ℝ} (hR:0≤R) (z:∀ x, R<‖x‖ → f x=0)
    (g:ℝ→ℝ) (e:∀ r, 0<r → r<R → r^2 * ∫ w, f (r • w.1) ∂ν = g r) :
    ∫ x, f x = c4 * ∫ r in 0..R, g r := by
  rw [polar h,intervalIntegral.integral_of_le hR,setIntegral_eq_of_subset_of_forall_diff_eq_zero measurableSet_Ioi (Ioc_subset_Ioi_self : Ioc 0 R ⊆ _),integral_Ioc_eq_integral_Ioo,integral_Ioc_eq_integral_Ioo]
  --> ⊢ c4 * ∫ (t : ℝ) in Ioo 0 R, t ^ 2 * ∫ (w : ↑Sp), f (t • ↑w) ∂ν ∂volume = c4 * ∫ (t : ℝ) in Ioo 0 R, g t ∂volume
  · congr 1; /-> ⊢ ∫ (t : ℝ) in Ioo 0 R, t ^ 2 * ∫ (w : ↑Sp), f (t • ↑w) ∂ν ∂volume = ∫ (t : ℝ) in Ioo 0 R, g t ∂volume -/ exact setIntegral_congr_fun measurableSet_Ioo fun r h => e r h.1 h.2
  --> ⊢ ∀ x ∈ Ioi 0 \ Ioc 0 R, x ^ 2 * ∫ (w : ↑Sp), f (x • ↑w) ∂ν = 0
  · intro r h
    --> r : ℝ;  h : r ∈ Ioi 0 \ Ioc 0 R  ⊢ r ^ 2 * ∫ (w : ↑Sp), f (r • ↑w) ∂ν = 0
    have (w:Sp) := z (r • w.1) (by rw [nsm (le_of_lt h.1)]; /-> w : ↑Sp  ⊢ R < r -/ grind)
    --> this : ∀ (w : ↑Sp), f (r • ↑w) = 0
    simp [this]
open Pointwise in
lemma rotinv (U:Space ≃ₗᵢ[ℝ] Space) {f:Space→ℝ} (h:Continuous f) : ∫ w, f (U w.1) ∂ν=∫ w, f w.1 ∂ν := …  -- left out, as it's proved elsewhere
@[fun_prop] lemma scont {f:ℝ→Sp→ℝ} (h:Continuous (fun p:ℝ×Sp => f p.1 p.2)) : Continuous fun r => ∫ w, f r w ∂ν := by
  simpa using continuous_parametric_integral_of_continuous (μ:=ν) (f:=f) h isCompact_univ
lemma sder {f g:ℝ→Sp→ℝ} (h:∀ r, Continuous (f r)) (hg:Continuous (fun p:ℝ×Sp => g p.1 p.2))
    (d:∀ r w, HasDerivAt (f · w) (g r w) r) (r:ℝ) : HasDerivAt (fun r => ∫ w, f r w ∂ν) (∫ w, g r w ∂ν) r := …  -- left out, as it's proved elsewhere
abbrev bv (k:Fin 3) : Space := EuclideanSpace.single k 1
def AA (k:Fin 3) (x:Space) : Space := x (k+1) • bv k - x k • bv (k+1)
def LL (k:Fin 3) (f:Space→ℝ) (x:Space) := fderiv ℝ f x (AA k x)
lemma Lzero (k) {f:Space→ℝ} (h:ContDiff ℝ (⊤:ℕ∞) f) : ∫ w, LL k f w.1 ∂ν=0 := by
  let R (t:ℝ) (x:Space) := x+Real.sin t • AA k x+(1-Real.cos t) • AA k (AA k x)
  have c := h.continuous
  --> c : Continuous f
  have c' := h.continuous_fderiv (by simp)
  --> c' : Continuous (fderiv ℝ f)
  have e (t) : ∫ w, f (R t w.1) ∂ν=∫ w, f w.1 ∂ν := by
    let U : Space →ₗᵢ[ℝ] Space := ⟨⟨⟨R t,by intro x y; simp only [R,AA,PiLp.add_apply,PiLp.sub_apply,PiLp.smul_apply,smul_eq_mul]; module⟩,by
      --> ⊢ ∀ (m : ℝ) (x : Space), { toFun := R t, map_add' := ⋯ }.toFun (m • x) = (RingHom.id ℝ) m • { toFun := R t, map_add' := ⋯ }.toFun x
      intro x y; simp only [R,AA,PiLp.sub_apply,PiLp.smul_apply,smul_eq_mul,RingHom.id_apply]; module⟩,by
      --> ⊢ ∀ (x : Space), ‖{ toFun := R t, map_add' := ⋯, map_smul' := ⋯ } x‖ = ‖x‖
      intro x; change ‖R t x‖=_
      --> x : Space  ⊢ ‖R t x‖ = ‖x‖
      rw [←sq_eq_sq₀ (norm_nonneg _) (norm_nonneg _),n3,n3]
      --> ⊢ (R t x).ofLp 0 ^ 2 + (R t x).ofLp 1 ^ 2 + (R t x).ofLp 2 ^ 2 = x.ofLp 0 ^ 2 + x.ofLp 1 ^ 2 + x.ofLp 2 ^ 2
      have := Real.sin_sq_add_cos_sq t
      --> this : Real.sin t ^ 2 + Real.cos t ^ 2 = 1
      fin_cases k <;> simp [R,AA] <;> grind⟩
    exact rotinv (U.toLinearIsometryEquiv rfl) c
  have d := sder (f:=fun t w => f (R t w.1)) (g:=fun t w => fderiv ℝ f (R t w.1) (Real.cos t • AA k w.1+Real.sin t • AA k (AA k w.1)))
    (by simp only [R,AA]; fun_prop) (by simp only [R,AA]; fun_prop) (fun t w => by
      --> t : ℝ;  w : ↑Sp
      --> ⊢ HasDerivAt (fun x => f (R x ↑w)) ((fderiv ℝ f (R t ↑w)) (Real.cos t • AA k ↑w + Real.sin t • AA k (AA k ↑w))) t
      apply (h.differentiable (by simp) _).hasFDerivAt.comp_hasDerivAt
      --> ⊢ HasDerivAt (fun x => R x ↑w) (Real.cos t • AA k ↑w + Real.sin t • AA k (AA k ↑w)) t
      simpa using (((Real.hasDerivAt_sin t).smul_const (AA k w.1)).const_add w.1).fun_add (((Real.hasDerivAt_cos t).const_sub 1).smul_const (AA k (AA k w.1)))) 0
  --> d : HasDerivAt (fun r => ∫ (w : ↑Sp), f (R r ↑w) ∂ν) (∫ (w : ↑Sp), (fderiv ℝ f (R 0 ↑w)) (Real.cos 0 • AA k ↑w + Real.sin 0 • AA k (AA k ↑w)) ∂ν) 0
  simp only [e] at d
  --> d : HasDerivAt (fun r => ∫ (w : ↑Sp), f ↑w ∂ν) … 0
  simpa [R,LL] using d.unique (hasDerivAt_const _ _)
def SV : Subalgebra ℝ (Space→ℝ) where
  carrier := {f | ContDiff ℝ (⊤:ℕ∞) f}
  mul_mem' := fun a b => ContDiff.mul (𝕜:=ℝ) (n:=(⊤:ℕ∞)) a b
  add_mem' := fun a b => ContDiff.add (𝕜:=ℝ) (n:=(⊤:ℕ∞)) a b
  algebraMap_mem' := fun r => contDiff_const (𝕜:=ℝ) (n:=(⊤:ℕ∞)) (c:=r)
lemma svs (f:SV) : ContDiff ℝ (⊤:ℕ∞) f.1 := f.2
lemma svd (f:SV) (x) : DifferentiableAt ℝ f.1 x := (svs f).differentiable (by simp) x
def LV (k:Fin 3) : SV →ₗ[ℝ] SV where
  toFun f := ⟨LL k f.1, show ContDiff ℝ (⊤:ℕ∞) (fun x => fderiv ℝ f.1 x (AA k x)) from ContDiff.clm_apply ((svs f).fderiv_right (by simp)) (by unfold AA; /-> ⊢ ContDiff ℝ ↑⊤ fun x => x.ofLp (k + 1) • bv k - x.ofLp k • bv (k + 1) -/ fun_prop)⟩
  map_add' f g := by ext x; /-> x : Space  ⊢ ↑⟨LL k ↑(f + g), ⋯⟩ x = ↑(⟨LL k ↑f, ⋯⟩ + ⟨LL k ↑g, ⋯⟩) x -/ simp [LL,fderiv_add (svd f x) (svd g x)]
  map_smul' r f := by ext x; /-> x : Space  ⊢ ↑⟨LL k ↑(r • f), ⋯⟩ x = ↑((RingHom.id ℝ) r • ⟨LL k ↑f, ⋯⟩) x -/ simp [LL,fderiv_const_smul (svd f x)]
def DV (k:Fin 3) : Derivation ℝ SV SV := Derivation.mk' (LV k) (fun f g => by
  --> ⊢ (LV k) (f * g) = f • (LV k) g + g • (LV k) f
  ext x; /-> x : Space  ⊢ ↑((LV k) (f * g)) x = ↑(f • (LV k) g + g • (LV k) f) x -/ simp [LV,LL,fderiv_mul (svd f x) (svd g x)])
lemma DVa (k f x) : (DV k f).1 x=fderiv ℝ f.1 x (AA k x) := rfl
def res : SV →ₐ[ℝ] C(Sp,ℝ) where
  toFun f := ⟨fun w => f.1 w.1,(svs f).continuous.comp continuous_subtype_val⟩
  map_one' := rfl
  map_zero' := rfl
  map_mul' _ _ := rfl
  map_add' _ _ := rfl
  commutes' _ := rfl
lemma resa (f w) : res f w=f.1 w.1 := rfl
def TL : C(Sp,ℝ) →L[ℝ] Lp ℝ 2 ν := ContinuousMap.toLp 2 ν ℝ
def JJ : SV →ₗ[ℝ] Lp ℝ 2 ν := TL.toLinearMap ∘ₗ res.toLinearMap
lemma Jin (f g) : inner ℝ (JJ f) (JJ g)=∫ w, f.1 w.1*g.1 w.1 ∂ν :=
  (ContinuousMap.inner_toLp ν (res f) (res g)).trans (by simp [resa,mul_comm])
lemma skew (k f g) : inner ℝ (JJ (DV k f)) (JJ g)= -inner ℝ (JJ f) (JJ (DV k g)) := by
  have : inner ℝ (JJ (DV k (f*g))) (JJ 1)=0 := by
    rw [Jin]; simp only [OneMemClass.coe_one,Pi.one_apply,mul_one]; /-> ⊢ ∫ (w : ↑Sp), ↑((DV k) (f * g)) ↑w ∂ν = 0 -/ exact Lzero k (svs (f*g))
  rw [Derivation.leibniz,map_add,inner_add_left] at this
  --> this : inner ℝ (JJ (f • (DV k) g)) (JJ 1) + inner ℝ (JJ (g • (DV k) f)) (JJ 1) = 0
  simp [Jin,mul_comm] at this ⊢; /-> this : ∫ (w : ↑Sp), ↑f ↑w * ↑((DV k) g) ↑w ∂ν + ∫ (w : ↑Sp), ↑g ↑w * ↑((DV k) f) ↑w ∂ν = 0  ⊢ ∫ (w : ↑Sp), ↑g ↑w * ↑((DV k) f) ↑w ∂ν = -∫ (w : ↑Sp), ↑f ↑w * ↑((DV k) g) ↑w ∂ν -/ linarith
def Lam : SV →ₗ[ℝ] SV := -∑ k, (DV k).toLinearMap ∘ₗ (DV k).toLinearMap
lemma Lami (f g) : inner ℝ (JJ f) (JJ (Lam g))=∑ k, inner ℝ (JJ (DV k f)) (JJ (DV k g)) := by
  simp [Lam,skew,inner_sum]
def lin (e:Space) : SV := ⟨innerSL ℝ e,(innerSL ℝ e).contDiff (n:=(⊤:ℕ∞))⟩
lemma lina (e x) : (lin e).1 x=inner ℝ e x := rfl
lemma i3 (e x:Space) : inner ℝ e x=e 0*x 0+e 1*x 1+e 2*x 2 := by simp [PiLp.inner_apply,Fin.sum_univ_three,mul_comm]
lemma Dlin (k e) : DV k (lin e)=lin (-AA k e) := by
  ext x; rw [DVa,lina]; simp only [lin,ContinuousLinearMap.fderiv]
  --> x : Space  ⊢ ((innerSL ℝ) e) (AA k x) = inner ℝ (-AA k e) x
  change inner ℝ e _=_
  --> ⊢ inner ℝ e (AA k x) = inner ℝ (-AA k e) x
  rw [i3,i3]; /-> ⊢ e.ofLp 0 * (AA k x).ofLp 0 + e.ofLp 1 * (AA k x).ofLp 1 + e.ofLp 2 * (AA k x).ofLp 2 = (-AA k e).ofLp 0 * x.ofLp 0 + (-AA k e).ofLp 1 * x.ofLp 1 + (-AA k e).ofLp 2 * x.ofLp 2 -/ fin_cases k <;> simp [AA] <;> ring
lemma Lam1 (e) : Lam (lin e)=(2:ℝ) • lin e := by
  ext x; simp [Lam,Dlin,Fin.sum_univ_three]; simp only [lina,i3]; simp [AA]; /-> x : Space  ⊢ e.ofLp 2 * x.ofLp 2 + e.ofLp 0 * x.ofLp 0 + (e.ofLp 2 * x.ofLp 2 + e.ofLp 1 * x.ofLp 1 + (e.ofLp 1 * x.ofLp 1 + e.ofLp 0 * x.ofLp 0)) = 2 * (e.ofLp 0 * x.ofLp 0 + e.ofLp 1 * x.ofLp 1 + e.ofLp 2 * x.ofLp 2) -/ ring
lemma Lamn (e) (n:ℕ) : JJ (Lam (lin e^(n+2)))=((n+2)*(n+3):ℝ) • JJ (lin e^(n+2))-((n+2)*(n+1)*‖e‖^2:ℝ) • JJ (lin e^n) := by
  rw [←map_smul,←map_smul,←map_sub]; apply congrArg TL; ext w
  --> w : ↑Sp
  --> ⊢ (res.toLinearMap (Lam (lin e ^ (n + 2)))) w = (res.toLinearMap (((↑n + 2) * (↑n + 3)) • lin e ^ (n + 2) - ((↑n + 2) * (↑n + 1) * ‖e‖ ^ 2) • lin e ^ n)) w
  change (Lam _).1 w.1=(_ - _:SV).1 w.1
  --> ⊢ ↑(Lam (lin e ^ (n + 2))) ↑w = ↑… ↑w
  have d2 (k) : DV k 2=0 := (DV k).map_natCast 2
  have e2 (x) : (2:SV).1 x=2 := rfl
  simp [Lam,Dlin,Fin.sum_univ_three,n3,d2,e2]
  simp only [pow_succ]; generalize (lin e).1 w.1^n=T
  --> T : ℝ  ⊢ (long)
  simp only [lina,i3]; simp [AA]
  linear_combination (-((n:ℝ)+2)*(n+1)*T*(e 0^2+e 1^2+e 2^2))*w3 w
lemma smom (e:Space) (he:‖e‖=1) (n:ℕ) : ∫ w, inner ℝ e w.1^n ∂ν=(∫ t in (-1:ℝ)..1,t^n)/2 := by
  have z (g) : inner ℝ (JJ 1) (JJ (Lam g))=0 := by simp [Lami]
  induction n using Nat.twoStepInduction with
  --> ⊢ ∫ (w : ↑Sp), inner ℝ e ↑w ^ 0 ∂ν = (∫ (t : ℝ) in -1..1, t ^ 0) / 2
  | zero => norm_num
  --> ⊢ ∫ (w : ↑Sp), inner ℝ e ↑w ^ 1 ∂ν = (∫ (t : ℝ) in -1..1, t ^ 1) / 2
  | one => have := z (lin e); rw [Lam1,map_smul,inner_smul_right,Jin] at this; /-> this : 2 * ∫ (w : ↑Sp), ↑1 ↑w * ↑(lin e) ↑w ∂ν = 0 -/ simpa [lina] using this
  | more n h _ =>
    --> h : ∫ (w : ↑Sp), inner ℝ e ↑w ^ n ∂ν = (∫ (t : ℝ) in -1..1, t ^ n) / 2
    --> a✝ : ∫ (w : ↑Sp), inner ℝ e ↑w ^ (n + 1) ∂ν = (∫ (t : ℝ) in -1..1, t ^ (n + 1)) / 2
    --> ⊢ ∫ (w : ↑Sp), inner ℝ e ↑w ^ (n + 2) ∂ν = (∫ (t : ℝ) in -1..1, t ^ (n + 2)) / 2
    have := z (lin e^(n+2))
    --> this : inner ℝ (JJ 1) (JJ (Lam (lin e ^ (n + 2)))) = 0
    rw [Lamn,inner_sub_right,inner_smul_right,inner_smul_right,Jin,Jin] at this
    --> this : (↑n + 2) * (↑n + 3) * ∫ (w : ↑Sp), ↑1 ↑w * ↑(lin e ^ (n + 2)) ↑w ∂ν - (↑n + 2) * (↑n + 1) * ‖e‖ ^ 2 * ∫ (w : ↑Sp), ↑1 ↑w * ↑(lin e ^ n) ↑w ∂ν = 0
    simp [lina,h,he] at this
    --> this : (↑n + 2) * (↑n + 3) * ∫ (w : ↑Sp), inner ℝ e ↑w ^ (n + 2) ∂ν - (↑n + 2) * (↑n + 1) * ((1 - (-1) ^ (n + 1)) / (↑n + 1) / 2) = 0
    rw [integral_pow]; push_cast
    --> ⊢ ∫ (w : ↑Sp), inner ℝ e ↑w ^ (n + 2) ∂ν = (1 ^ (n + 2 + 1) - (-1) ^ (n + 2 + 1)) / (↑n + 2 + 1) / 2
    generalize (∫ w, inner ℝ e w.1^(n+2) ∂ν)=I at *
    --> I : ℝ
    --> this : (↑n + 2) * (↑n + 3) * I - (↑n + 2) * (↑n + 1) * ((1 - (-1) ^ (n + 1)) / (↑n + 1) / 2) = 0
    --> ⊢ I = (1 ^ (n + 2 + 1) - (-1) ^ (n + 2 + 1)) / (↑n + 2 + 1) / 2
    simp [pow_succ] at this ⊢
    --> this : (↑n + 2) * (↑n + 3) * I - (↑n + 2) * (↑n + 1) * ((1 + (-1) ^ n) / (↑n + 1) / 2) = 0
    --> ⊢ I = (1 + (-1) ^ n) / (↑n + 2 + 1) / 2
    field_simp at this ⊢
    --> this : (↑n + 2) * (2 * (↑n + 3) * I - (1 + (-1) ^ n)) = 2 * 0  ⊢ 2 * I * (↑n + 2 + 1) = 1 + (-1) ^ n
    apply mul_left_cancel₀ (show (n:ℝ)+2≠0 by positivity); /-> ⊢ (↑n + 2) * (2 * I * (↑n + 2 + 1)) = (↑n + 2) * (1 + (-1) ^ n) -/ linarith
lemma inb (e:Space) (w:Sp) : inner ℝ e w.1 ∈ Icc (-‖e‖) ‖e‖ := by
  simpa [abs_le] using abs_real_inner_le_norm e w.1
lemma archc (e:Space) (he:‖e‖=1) {f:ℝ→ℝ} (h:Continuous f) : ∫ w, f (inner ℝ e w.1) ∂ν=(∫ t in (-1:ℝ)..1,f t)/2 := by
  have P (p:Polynomial ℝ) : ∫ w, p.eval (inner ℝ e w.1) ∂ν=(∫ t in (-1:ℝ)..1,p.eval t)/2 := by
    induction p using Polynomial.induction_on' with
    --> q : Polynomial ℝ
    --> a : ∫ (w : ↑Sp), Polynomial.eval (inner ℝ e ↑w) p ∂ν = (∫ (t : ℝ) in -1..1, Polynomial.eval t p) / 2
    --> b : ∫ (w : ↑Sp), Polynomial.eval (inner ℝ e ↑w) q ∂ν = (∫ (t : ℝ) in -1..1, Polynomial.eval t q) / 2
    --> ⊢ ∫ (w : ↑Sp), Polynomial.eval (inner ℝ e ↑w) (p + q) ∂ν = (∫ (t : ℝ) in -1..1, Polynomial.eval t (p + q)) / 2
    | add p q a b => simp only [Polynomial.eval_add]; rw [integral_add (by si) (by si),intervalIntegral.integral_add (by ii) (by ii)]; /-> ⊢ ∫ (a : ↑Sp), Polynomial.eval (inner ℝ e ↑a) p ∂ν + ∫ (a : ↑Sp), Polynomial.eval (inner ℝ e ↑a) q ∂ν = ((∫ (x : ℝ) in -1..1, Polynomial.eval x p) + ∫ (x : ℝ) in -1..1, Polynomial.eval x q) / 2 -/ linarith
    --> n : ℕ;  a : ℝ
    --> ⊢ ∫ (w : ↑Sp), Polynomial.eval (inner ℝ e ↑w) ((Polynomial.monomial n) a) ∂ν = (∫ (t : ℝ) in -1..1, Polynomial.eval t ((Polynomial.monomial n) a)) / 2
    | monomial n a => simp only [Polynomial.eval_monomial,integral_const_mul,intervalIntegral.integral_const_mul,smom e he]; /-> ⊢ a * ((∫ (t : ℝ) in -1..1, t ^ n) / 2) = (a * ∫ (x : ℝ) in -1..1, x ^ n) / 2 -/ ring
  apply eq_of_forall_dist_le; intro ε hε
  --> ε : ℝ;  hε : ε > 0  ⊢ dist (∫ (w : ↑Sp), f (inner ℝ e ↑w) ∂ν) ((∫ (t : ℝ) in -1..1, f t) / 2) ≤ ε
  obtain ⟨p,hp⟩ := exists_polynomial_near_of_continuousOn (-1) 1 f h.continuousOn (ε/2) (by positivity)
  --> p : Polynomial ℝ;  hp : ∀ x ∈ Icc (-1) 1, |Polynomial.eval x p - f x| < ε / 2
  have a := norm_integral_le_of_norm_le_const (μ:=ν) (f:=fun w => p.eval (inner ℝ e w.1)-f (inner ℝ e w.1)) (.of_forall fun w => (hp _ (by simpa only [he] using inb e w)).le)
  --> a : ‖∫ (x : ↑Sp), Polynomial.eval (inner ℝ e ↑x) p - f (inner ℝ e ↑x) ∂ν‖ ≤ ε / 2 * ν.real univ
  have b := intervalIntegral.norm_integral_le_of_norm_le_const (a:= -1) (b:=1) (f:=fun t => p.eval t-f t) (fun t ht => (hp t (by rw [uIoc_of_le (by norm_num)] at ht; exact Ioc_subset_Icc_self ht)).le)
  --> b : ‖∫ (x : ℝ) in -1..1, Polynomial.eval x p - f x‖ ≤ ε / 2 * |1 - -1|
  rw [integral_sub (by si) (by si),P] at a
  --> a : ‖(∫ (t : ℝ) in -1..1, Polynomial.eval t p) / 2 - ∫ (a : ↑Sp), f (inner ℝ e ↑a) ∂ν‖ ≤ ε / 2 * ν.real univ
  rw [intervalIntegral.integral_sub (by ii) (by ii)] at b
  --> b : ‖(∫ (x : ℝ) in -1..1, Polynomial.eval x p) - ∫ (x : ℝ) in -1..1, f x‖ ≤ ε / 2 * |1 - -1|
  norm_num [Real.dist_eq,abs_le] at a b ⊢
  --> a : ∫ (a : ↑Sp), f (inner ℝ e ↑a) ∂ν ≤ … + ε / 2 ∧ (∫ (t : ℝ) in -1..1, Polynomial.eval t p) / 2 ≤ ε / 2 + ∫ (a : ↑Sp), f (inner ℝ e ↑a) ∂ν
  --> b : ∫ (x : ℝ) in -1..1, f x ≤ … + ε ∧ ∫ (x : ℝ) in -1..1, Polynomial.eval x p ≤ ε + ∫ (x : ℝ) in -1..1, f x
  --> ⊢ (∫ (t : ℝ) in -1..1, f t) / 2 ≤ ∫ (w : ↑Sp), f (inner ℝ e ↑w) ∂ν + ε ∧ ∫ (w : ↑Sp), f (inner ℝ e ↑w) ∂ν ≤ ε + (∫ (t : ℝ) in -1..1, f t) / 2
  constructor <;> linarith [a.1,a.2,b.1,b.2]
lemma arch (e:Space) (he:‖e‖=1) {f:ℝ→ℝ} (h:Measurable f) : ∫ w, f (inner ℝ e w.1) ∂ν=(∫ t in (-1:ℝ)..1,f t)/2 := by
  have m : AEMeasurable (fun w:Sp => inner ℝ e w.1) ν := by fun_prop
  have : (2:NNReal) • ν.map (fun w => inner ℝ e w.1)=volume.restrict (Ioc (-1) 1) := by
    apply ext_of_forall_integral_eq_of_IsFiniteMeasure; intro g
    --> g : BoundedContinuousFunction ℝ ℝ
    --> ⊢ ∫ (x : ℝ), g x ∂2 • Measure.map (fun w => inner ℝ e ↑w) ν = ∫ (x : ℝ) in Ioc (-1) 1, g x ∂volume
    rw [integral_smul_nnreal_measure,integral_map m g.continuous.aestronglyMeasurable,archc e he g.continuous,intervalIntegral.integral_of_le (by norm_num)]
    --> ⊢ 2 • ((∫ (x : ℝ) in Ioc (-1) 1, g x ∂volume) / 2) = ∫ (x : ℝ) in Ioc (-1) 1, g x ∂volume
    simp [NNReal.smul_def]; /-> ⊢ 2 * ((∫ (x : ℝ) in Ioc (-1) 1, g x ∂volume) / 2) = ∫ (x : ℝ) in Ioc (-1) 1, g x ∂volume -/ ring
  rw [intervalIntegral.integral_of_le (by norm_num),←this,integral_smul_nnreal_measure,integral_map m h.aestronglyMeasurable]
  --> ⊢ ∫ (w : ↑Sp), f (inner ℝ e ↑w) ∂ν = (2 • ∫ (x : ↑Sp), f (inner ℝ e ↑x) ∂ν) / 2
  simp [NNReal.smul_def]
lemma shellF (x:Space) (hx:0<‖x‖) {s:ℝ} (hs:0<s) (F:ℝ→ℝ) (h:Measurable F) :
    ∫ w, F ‖x-s • w.1‖ ∂ν=(∫ d in |‖x‖-s|..‖x‖+s,d*F d)/(2*‖x‖*s) := by
  have a := arch (‖x‖⁻¹ • x) (by simp [norm_smul,hx.ne']) (f:=fun t => F √(‖x‖^2+s^2-2*‖x‖*s*t)) (by fun_prop)
  --> a : ∫ (w : ↑Sp), F √(‖x‖ ^ 2 + s ^ 2 - 2 * ‖x‖ * s * inner ℝ (‖x‖⁻¹ • x) ↑w) ∂ν = (∫ (t : ℝ) in -1..1, F √(‖x‖ ^ 2 + s ^ 2 - 2 * ‖x‖ * s * t)) / 2
  have e (w:Sp) : ‖x‖^2+s^2-2*‖x‖*s*inner ℝ (‖x‖⁻¹ • x) w.1=‖x-s • w.1‖^2 := by
    rw [norm_sub_sq_real,nsm hs.le,real_inner_smul_left,inner_smul_right]; field_simp; /-> ⊢ ‖x‖ ^ 2 + s ^ 2 - s * 2 * inner ℝ x ↑w = ‖x‖ ^ 2 - s * 2 * inner ℝ x ↑w + s ^ 2 -/ ring
  simp only [e,Real.sqrt_sq (norm_nonneg _)] at a
  --> a : ∫ (w : ↑Sp), F ‖x - s • ↑w‖ ∂ν = (∫ (t : ℝ) in -1..1, F √(‖x‖ ^ 2 + s ^ 2 - 2 * ‖x‖ * s * t)) / 2
  rw [a]; clear a e; generalize ‖x‖=r at *
  --> r : ℝ;  hx : 0 < r
  --> ⊢ (∫ (t : ℝ) in -1..1, F √(r ^ 2 + s ^ 2 - 2 * r * s * t)) / 2 = (∫ (d : ℝ) in |r - s|..r + s, d * F d) / (2 * r * s)
  have b := intervalIntegral.integral_comp_mul_deriv_of_deriv_nonpos (a:=|r-s|) (b:=r+s) (f:=fun d => (r^2+s^2-d^2)/(2*r*s)) (f':=fun d => -(d/(r*s))) (g:=fun t => F √(r^2+s^2-2*r*s*t)) (by fun_prop)
    (fun d _ => (((hasDerivAt_pow 2 d).const_sub _).div_const _).congr_deriv (by simp; /-> d : ℝ;  x✝ : d ∈ Ioo (min |r - s| (r + s)) (max |r - s| (r + s))  ⊢ -(2 * d) / (2 * r * s) = -(d / (r * s)) -/ field_simp))
    (fun d hd => by have : 0≤d := le_trans (by positivity) hd.1.le
                    --> d : ℝ;  hd : d ∈ Ioo (min |r - s| (r + s)) (max |r - s| (r + s))  ⊢ -(d / (r * s)) ≤ 0
                    exact neg_nonpos.2 (by positivity))
  --> b : ∫ (x : ℝ) in |r - s|..r + s, ((fun t => F √(r ^ 2 + s ^ 2 - 2 * r * s * t)) ∘ fun d => (r ^ 2 + s ^ 2 - d ^ 2) / (2 * r * s)) x * -(x / (r * s)) = ∫ (u : ℝ) in (r ^ 2 + s ^ 2 - |r - s| ^ 2) / (2 * r * s)..(r ^ 2 + s ^ 2 - (r + s) ^ 2) / (2 * r * s), F √(r ^ 2 + s ^ 2 - 2 * r * s * u)
  rw [show (r^2+s^2-|r-s|^2)/(2*r*s)=1 by rw [sq_abs]; field_simp; ring,show (r^2+s^2-(r+s)^2)/(2*r*s)= -1 by field_simp; ring] at b
  --> b : … = ∫ (u : ℝ) in 1..-1, F √(r ^ 2 + s ^ 2 - 2 * r * s * u)
  rw [intervalIntegral.integral_symm,←b,←intervalIntegral.integral_neg,←intervalIntegral.integral_div,←intervalIntegral.integral_div]
  --> ⊢ ∫ (x : ℝ) in |r - s|..r + s, -(((fun t => F √(r ^ 2 + s ^ 2 - 2 * r * s * t)) ∘ fun d => (r ^ 2 + s ^ 2 - d ^ 2) / (2 * r * s)) x * -(x / (r * s))) / 2 = ∫ (x : ℝ) in |r - s|..r + s, x * F x / (2 * r * s)
  apply intervalIntegral.integral_congr; intro d hd
  --> d : ℝ;  hd : d ∈ uIcc |r - s| (r + s)  ⊢ (fun x => …) d = (fun x => x * F x / (2 * r * s)) d
  have : 0≤d := le_trans (by positivity) hd.1
  dsimp only [Function.comp]
  --> ⊢ -(F √(r ^ 2 + s ^ 2 - 2 * r * s * ((r ^ 2 + s ^ 2 - d ^ 2) / (2 * r * s))) * -(d / (r * s))) / 2 = d * F d / (2 * r * s)
  rw [show r^2+s^2-2*r*s*((r^2+s^2-d^2)/(2*r*s))=d^2 by field_simp; ring,Real.sqrt_sq this]; /-> ⊢ -(F d * -(d / (r * s))) / 2 = d * F d / (2 * r * s) -/ ring
lemma shellG (x:Space) (hx:0<‖x‖) {s:ℝ} (hs:0<s) (F:ℝ→ℝ) (h:Measurable F) :
    ∫ w, F ‖x-s • w.1‖/‖x-s • w.1‖ ∂ν=(∫ d in |‖x‖-s|..‖x‖+s,F d)/(2*‖x‖*s) := by
  rw [shellF x hx hs (fun d => F d/d) (by fun_prop)]; congr 1
  --> ⊢ ∫ (d : ℝ) in |‖x‖ - s|..‖x‖ + s, d * (F d / d) = ∫ (d : ℝ) in |‖x‖ - s|..‖x‖ + s, F d
  apply intervalIntegral.integral_congr_ae
  --> ⊢ ∀ᵐ (x_1 : ℝ), x_1 ∈ uIoc |‖x‖ - s| (‖x‖ + s) → x_1 * (F x_1 / x_1) = F x_1
  filter_upwards [volume.ae_ne (0:ℝ)] with d h _; /-> d : ℝ;  h : d ≠ 0;  a✝ : d ∈ uIoc |‖x‖ - s| (‖x‖ + s)  ⊢ d * (F d / d) = F d -/ field_simp
lemma newton (x:Space) {s:ℝ} (hs:0<s) : ∫ w, 1/‖x-s • w.1‖ ∂ν=1/max ‖x‖ s := by
  by_cases h:x=0
  --> h : x = 0
  · simp [h,nsm hs.le,hs.le]
  --> h : ¬x = 0
  have hx := norm_pos_iff.2 h
  --> hx : 0 < ‖x‖
  rw [shellG x hx hs (fun _=>1) (by fun_prop)]
  --> ⊢ (∫ (d : ℝ) in |‖x‖ - s|..‖x‖ + s, 1) / (2 * ‖x‖ * s) = 1 / max ‖x‖ s
  rcases le_total ‖x‖ s with h|h
  --> h : ‖x‖ ≤ s
  · simp [h,abs_of_nonpos (sub_nonpos.2 h)]; field_simp; /-> ⊢ ‖x‖ + s - (s - ‖x‖) = ‖x‖ * 2 -/ ring
  --> h : s ≤ ‖x‖
  · simp [h,abs_of_nonneg (sub_nonneg.2 h)]; field_simp; /-> ⊢ 1 + 1 = 2 -/ ring
lemma shne (x:Space) {s:ℝ} (hs:0<s) : ∀ᵐ w ∂ν, ‖x-s • w.1‖≠0 := by
  by_cases h:x=0
  --> h : x = 0
  · simp [h,nsm hs.le,hs.ne']
  --> h : ¬x = 0
  have a := shellF x (norm_pos_iff.2 h) hs (indicator {0} 1) (measurable_const.indicator (by simp))
  --> a : ∫ (w : ↑Sp), {0}.indicator 1 ‖x - s • ↑w‖ ∂ν = (∫ (d : ℝ) in |‖x‖ - s|..‖x‖ + s, d * {0}.indicator 1 d) / (2 * ‖x‖ * s)
  have e (d:ℝ) : d*indicator {0} 1 d=0 := by by_cases h:d=0 <;> simp [h]
  simp only [e,intervalIntegral.integral_zero,zero_div] at a
  --> a : ∫ (w : ↑Sp), {0}.indicator 1 ‖x - s • ↑w‖ ∂ν = 0
  have b := integral_indicator_one (μ:=ν) (s:={w | ‖x-s • w.1‖=0}) (measurableSet_eq_fun (by fun_prop) (by fun_prop))
  --> b : ∫ (x_1 : ↑Sp), {w | ‖x - s • ↑w‖ = 0}.indicator 1 x_1 ∂ν = ν.real {w | ‖x - s • ↑w‖ = 0}
  have := (measureReal_eq_zero_iff (measure_ne_top _ _)).1 (b.symm.trans a)
  --> this : ν {w | ‖x - s • ↑w‖ = 0} = 0
  simpa [ae_iff] using this
lemma ridge (M:Submodule ℝ C(Sp,ℝ)) (c:IsClosed (M:Set C(Sp,ℝ))) (h:∀ e (n:ℕ), res (lin e)^n∈M) (f) : f∈M := by
  let E (e:Space) : C(Sp,ℝ) := ⟨fun w => Real.exp (inner ℝ e w.1),by fun_prop⟩
  have a (e) : E e∈M := by
    apply c.closure_subset; rw [Metric.mem_closure_iff]; intro ε hε
    --> ε : ℝ;  hε : ε > 0  ⊢ ∃ b ∈ ↑M, dist (E e) b < ε
    obtain ⟨p,hp⟩ := exists_polynomial_near_of_continuousOn (-‖e‖) ‖e‖ Real.exp (by fun_prop) ε hε
    --> p : Polynomial ℝ;  hp : ∀ x ∈ Icc (-‖e‖) ‖e‖, |Polynomial.eval x p - Real.exp x| < ε
    refine ⟨p.aeval (res (lin e)),?_,?_⟩
    --> ⊢ (Polynomial.aeval (res (lin e))) p ∈ ↑M
    · rw [Polynomial.aeval_eq_sum_range]; /-> ⊢ ∑ i ∈ Finset.range (p.natDegree + 1), p.coeff i • res (lin e) ^ i ∈ ↑M -/ exact M.sum_mem fun i _ => M.smul_mem _ (h e i)
    --> ⊢ dist (E e) ((Polynomial.aeval (res (lin e))) p) < ε
    · rw [dist_comm,ContinuousMap.dist_lt_iff hε]; intro w
      --> w : ↑Sp  ⊢ dist (((Polynomial.aeval (res (lin e))) p) w) ((E e) w) < ε
      simpa [resa,lina,E,Real.dist_eq] using hp _ (inb e w)
  let G : Submonoid C(Sp,ℝ) := ⟨⟨range E,by rintro _ _ ⟨a,rfl⟩ ⟨b,rfl⟩; exact ⟨a+b,by ext; simp [E,inner_add_left,Real.exp_add]⟩⟩,⟨0,by ext; /-> a✝ : ↑Sp  ⊢ (E 0) a✝ = 1 a✝ -/ simp [E]⟩⟩
  have b := ContinuousMap.continuousMap_mem_subalgebra_closure_of_separatesPoints (Algebra.adjoin ℝ (G:Set C(Sp,ℝ))) (by
    --> ⊢ (Algebra.adjoin ℝ ↑G).SeparatesPoints
    intro x y n
    --> x y : ↑Sp;  n : x ≠ y  ⊢ ∃ f ∈ (fun f => ⇑f) '' ↑(Algebra.adjoin ℝ ↑G), f x ≠ f y
    refine ⟨_,⟨E (x.1-y.1),Algebra.subset_adjoin ⟨_,rfl⟩,rfl⟩,fun h => n ?_⟩
    --> h : (fun f => ⇑f) (E (↑x - ↑y)) x = (fun f => ⇑f) (E (↑x - ↑y)) y  ⊢ x = y
    have := sub_eq_zero.2 (Real.exp_injective h)
    --> this : inner ℝ (↑x - ↑y) ↑x - inner ℝ (↑x - ↑y) ↑y = 0
    rw [←inner_sub_right,inner_self_eq_zero,sub_eq_zero] at this; exact Subtype.ext this) f
  --> b : f ∈ (Algebra.adjoin ℝ ↑G).topologicalClosure
  have : (Algebra.adjoin ℝ (G:Set C(Sp,ℝ))).toSubmodule ≤ M := by
    rw [Algebra.adjoin_eq_span,Submonoid.closure_eq,Submodule.span_le]; rintro _ ⟨e,rfl⟩; /-> e : Space  ⊢ E e ∈ ↑M -/ exact a e
  exact closure_minimal this c b
def EE (l:ℕ) : Submodule ℝ SV := LinearMap.ker (JJ ∘ₗ Lam-(l*(l+1):ℝ) • JJ)
lemma EEm (l p) : p∈EE l ↔ JJ (Lam p)=(l*(l+1):ℝ) • JJ p := by simp [EE,sub_eq_zero]
lemma lamne {l m:ℕ} (h:l≠m) : (l*(l+1):ℝ)-m*(m+1)≠0 := by
  rw [sub_ne_zero]; norm_cast; rcases h.lt_or_gt with h|h <;> nlinarith
lemma gap0 (f:SV) (h0:inner ℝ (JJ f) (JJ 1)=0) (h1:∀ e, inner ℝ (JJ f) (JJ (lin e))=0) :
    6*inner ℝ (JJ f) (JJ f) ≤ inner ℝ (JJ f) (JJ (Lam f)) := by
  let F (l:ℕ) : Submodule ℝ SV := EE l ⊓ ⨅ _:l<2, LinearMap.ker ((innerSL ℝ (JJ f)).toLinearMap ∘ₗ JJ)
  have Fm (l p) : p∈F l ↔ JJ (Lam p)=(l*(l+1):ℝ) • JJ p ∧ (l<2 → inner ℝ (JJ f) (JJ p)=0) := by simp [F,EEm]
  let V (n:ℕ) := Submodule.span ℝ {p | ∃ l≤n, p∈F l}
  have sol (n p) (h:p∈V n) : ∃ q∈V n, JJ (Lam q)=((n+2)*(n+3):ℝ) • JJ q+JJ p := by
    induction h using Submodule.span_induction with
    | mem p h =>
      --> h : p ∈ {p | ∃ l ≤ n, p ∈ F l}
      obtain ⟨l,hl,hp⟩ := h
      --> l : ℕ;  hl : l ≤ n;  hp : p ∈ F l
      have z := inv_mul_cancel₀ (lamne (l:=l) (m:=n+2) (by omega))
      --> z : (↑l * (↑l + 1) - ↑(n + 2) * (↑(n + 2) + 1))⁻¹ * (↑l * (↑l + 1) - ↑(n + 2) * (↑(n + 2) + 1)) = 1
      generalize (_:ℝ)⁻¹=t at z
      --> t : ℝ;  z : t * (↑l * (↑l + 1) - ↑(n + 2) * (↑(n + 2) + 1)) = 1
      refine ⟨t • p,Submodule.smul_mem _ _ (Submodule.subset_span ⟨l,hl,hp⟩),?_⟩
      --> ⊢ JJ (Lam (t • p)) = ((↑n + 2) * (↑n + 3)) • JJ (t • p) + JJ p
      simp only [map_smul,((Fm _ _).1 hp).1]; push_cast at z; match_scalars; /-> z : t * (↑l * (↑l + 1) - (↑n + 2) * (↑n + 2 + 1)) = 1  ⊢ t * (↑l * (↑l + 1) * 1) = (↑n + 2) * (↑n + 3) * (t * 1) + 1 -/ linarith
    --> ⊢ ∃ q ∈ V n, JJ (Lam q) = ((↑n + 2) * (↑n + 3)) • JJ q + JJ 0
    | zero => exact ⟨0,by simp,by simp⟩
    | add p q _ _ a b =>
      --> q : ↥SV;  hx✝ : p ∈ Submodule.span ℝ {p | ∃ l ≤ n, p ∈ F l}
      --> hy✝ : q ∈ Submodule.span ℝ {p | ∃ l ≤ n, p ∈ F l}
      --> a : ∃ q ∈ V n, JJ (Lam q) = ((↑n + 2) * (↑n + 3)) • JJ q + JJ p
      --> b : ∃ q_1 ∈ V n, JJ (Lam q_1) = ((↑n + 2) * (↑n + 3)) • JJ q_1 + JJ q
      --> ⊢ ∃ q_1 ∈ V n, JJ (Lam q_1) = ((↑n + 2) * (↑n + 3)) • JJ q_1 + JJ (p + q)
      obtain ⟨a,ha,e⟩ := a; obtain ⟨b,hb,g⟩ := b
      --> a : ↥SV;  ha : a ∈ V n;  e : JJ (Lam a) = ((↑n + 2) * (↑n + 3)) • JJ a + JJ p;  b : ↥SV;  hb : b ∈ V n
      --> g : JJ (Lam b) = ((↑n + 2) * (↑n + 3)) • JJ b + JJ q
      exact ⟨a+b,add_mem ha hb,by simp only [map_add,e,g]; /-> ⊢ ((↑n + 2) * (↑n + 3)) • JJ a + JJ p + (((↑n + 2) * (↑n + 3)) • JJ b + JJ q) = ((↑n + 2) * (↑n + 3)) • (JJ a + JJ b) + (JJ p + JJ q) -/ module⟩
    | smul r p _ a =>
      --> r : ℝ;  hx✝ : p ∈ Submodule.span ℝ {p | ∃ l ≤ n, p ∈ F l}
      --> a : ∃ q ∈ V n, JJ (Lam q) = ((↑n + 2) * (↑n + 3)) • JJ q + JJ p
      --> ⊢ ∃ q ∈ V n, JJ (Lam q) = ((↑n + 2) * (↑n + 3)) • JJ q + JJ (r • p)
      obtain ⟨a,ha,e⟩ := a
      --> a : ↥SV;  ha : a ∈ V n;  e : JJ (Lam a) = ((↑n + 2) * (↑n + 3)) • JJ a + JJ p
      exact ⟨r • a,Submodule.smul_mem _ _ ha,by simp only [map_smul,e]; /-> ⊢ r • (((↑n + 2) * (↑n + 3)) • JJ a + JJ p) = ((↑n + 2) * (↑n + 3)) • r • JJ a + r • JJ p -/ module⟩
  have pw (e n) : lin e^n∈V n := by
    induction n using Nat.twoStepInduction with
    --> ⊢ lin e ^ 0 ∈ V 0
    | zero => exact Submodule.subset_span ⟨0,le_rfl,by rw [Fm]; /-> ⊢ JJ (Lam (lin e ^ 0)) = (↑0 * (↑0 + 1)) • JJ (lin e ^ 0) ∧ (0 < 2 → inner ℝ (JJ f) (JJ (lin e ^ 0)) = 0) -/ simp [Lam,h0]⟩
    --> ⊢ lin e ^ 1 ∈ V 1
    | one => exact Submodule.subset_span ⟨1,le_rfl,by rw [Fm]; /-> ⊢ JJ (Lam (lin e ^ 1)) = (↑1 * (↑1 + 1)) • JJ (lin e ^ 1) ∧ (1 < 2 → inner ℝ (JJ f) (JJ (lin e ^ 1)) = 0) -/ norm_num [Lam1,h1]⟩
    | more n h _ =>
      --> h : lin e ^ n ∈ V n;  a✝ : lin e ^ (n + 1) ∈ V (n + 1)  ⊢ lin e ^ (n + 2) ∈ V (n + 2)
      obtain ⟨q,hq,E⟩ := sol n _ (Submodule.smul_mem _ ((n+2)*(n+1)*‖e‖^2:ℝ) h)
      --> q : ↥SV;  hq : q ∈ V n
      --> E : JJ (Lam q) = ((↑n + 2) * (↑n + 3)) • JJ q + JJ (((↑n + 2) * (↑n + 1) * ‖e‖ ^ 2) • lin e ^ n)
      have : q∈V (n+2) := Submodule.span_mono (by rintro p ⟨l,a,b⟩; exact ⟨l,by omega,b⟩) hq
      apply (Submodule.add_mem_iff_left _ this).1
      --> ⊢ lin e ^ (n + 2) + q ∈ V (n + 2)
      refine Submodule.subset_span ⟨n+2,le_rfl,(Fm _ _).2 ⟨?_,by omega⟩⟩
      --> ⊢ JJ (Lam (lin e ^ (n + 2) + q)) = (↑(n + 2) * (↑(n + 2) + 1)) • JJ (lin e ^ (n + 2) + q)
      simp only [map_add,E,Lamn,map_smul]; push_cast; /-> ⊢ ((↑n + 2) * (↑n + 3)) • JJ (lin e ^ (n + 2)) - ((↑n + 2) * (↑n + 1) * ‖e‖ ^ 2) • JJ (lin e ^ n) + (((↑n + 2) * (↑n + 3)) • JJ q + ((↑n + 2) * (↑n + 1) * ‖e‖ ^ 2) • JJ (lin e ^ n)) = ((↑n + 2) * (↑n + 2 + 1)) • (JJ (lin e ^ (n + 2)) + JJ q) -/ module
  have sy (p q) : inner ℝ (JJ p) (JJ (Lam q))=inner ℝ (JJ q) (JJ (Lam p)) := by simp only [Lami]; /-> ⊢ ∑ k, inner ℝ (JJ ((DV k) p)) (JJ ((DV k) q)) = ∑ k, inner ℝ (JJ ((DV k) q)) (JJ ((DV k) p)) -/ simp only [real_inner_comm]
  have key (q) (h:q∈⨆ l,F l) : 12*inner ℝ (JJ f) (JJ q)-6*inner ℝ (JJ q) (JJ q) ≤ inner ℝ (JJ f) (JJ (Lam f)) := by
    obtain ⟨p,hp,rfl⟩ := (Submodule.mem_iSup_iff_exists_finsupp _ _).1 h
    --> p : ℕ →₀ ↥SV;  hp : ∀ (i : ℕ), p i ∈ F i;  h : (p.sum fun _i xi => xi) ∈ ⨆ l, F l
    --> ⊢ 12 * inner ℝ (JJ f) (JJ (p.sum fun _i xi => xi)) - 6 * inner ℝ (JJ (p.sum fun _i xi => xi)) (JJ (p.sum fun _i xi => xi)) ≤ inner ℝ (JJ f) (JJ (Lam f))
    simp only [Fm,forall_and] at hp
    --> hp : (∀ (x : ℕ), JJ (Lam (p x)) = (↑x * (↑x + 1)) • JJ (p x)) ∧ ∀ x < 2, inner ℝ (JJ f) (JJ (p x)) = 0
    have o (l m) : inner ℝ (JJ (p l)) (JJ (p m))=if l=m then ‖JJ (p m)‖^2 else 0 := by
      split_ifs with h
      --> h : l = m  ⊢ inner ℝ (JJ (p l)) (JJ (p m)) = ‖JJ (p m)‖ ^ 2
      · simp [h]
      --> h : ¬l = m  ⊢ inner ℝ (JJ (p l)) (JJ (p m)) = 0
      have := sy (p l) (p m)
      --> this : inner ℝ (JJ (p l)) (JJ (Lam (p m))) = inner ℝ (JJ (p m)) (JJ (Lam (p l)))
      simp only [hp.1,inner_smul_right,real_inner_comm (JJ (p l))] at this
      --> this : ↑m * (↑m + 1) * inner ℝ (JJ (p l)) (JJ (p m)) = ↑l * (↑l + 1) * inner ℝ (JJ (p l)) (JJ (p m))
      apply mul_left_cancel₀ (lamne h); /-> ⊢ (↑l * (↑l + 1) - ↑m * (↑m + 1)) * inner ℝ (JJ (p l)) (JJ (p m)) = (↑l * (↑l + 1) - ↑m * (↑m + 1)) * 0 -/ linarith
    let g := ∑ l∈p.support, (if l<2 then 0 else 6/(l*(l+1)):ℝ) • p l
    have a : 0 ≤ inner ℝ (JJ (f-g)) (JJ (Lam (f-g))) := by rw [Lami]; /-> ⊢ 0 ≤ ∑ k, inner ℝ (JJ ((DV k) (f - g))) (JJ ((DV k) (f - g))) -/ exact Finset.sum_nonneg fun _ _ => real_inner_self_nonneg
    simp only [map_sub,inner_sub_left,inner_sub_right,sy g f] at a
    --> a : 0 ≤ inner ℝ (JJ f) (JJ (Lam f)) - inner ℝ (JJ f) (JJ (Lam g)) - (inner ℝ (JJ f) (JJ (Lam g)) - inner ℝ (JJ g) (JJ (Lam g)))
    refine le_trans (b:=2*inner ℝ (JJ f) (JJ (Lam g))-inner ℝ (JJ g) (JJ (Lam g))) ?_ (by linarith)
    --> ⊢ … ≤ 2 * inner ℝ (JJ f) (JJ (Lam g)) - inner ℝ (JJ g) (JJ (Lam g))
    simp only [g,Finsupp.sum,map_sum,inner_sum,Finset.mul_sum,←Finset.sum_sub_distrib]
    --> ⊢ ∑ x ∈ p.support, (12 * inner ℝ (JJ f) (JJ (p x)) - 6 * inner ℝ (∑ x ∈ p.support, JJ (p x)) (JJ (p x))) ≤ ∑ x ∈ p.support, (2 * inner ℝ (JJ f) (JJ (Lam ((if x < 2 then 0 else 6 / (↑x * (↑x + 1))) • p x))) - inner ℝ (∑ x ∈ p.support, JJ ((if x < 2 then 0 else 6 / (↑x * (↑x + 1))) • p x)) (JJ (Lam ((if x < 2 then 0 else 6 / (↑x * (↑x + 1))) • p x))))
    apply Finset.sum_le_sum; intro l hl
    --> l : ℕ;  hl : l ∈ p.support
    --> ⊢ 12 * inner ℝ (JJ f) (JJ (p l)) - 6 * inner ℝ (∑ x ∈ p.support, JJ (p x)) (JJ (p l)) ≤ 2 * inner ℝ (JJ f) (JJ (Lam ((if l < 2 then 0 else 6 / (↑l * (↑l + 1))) • p l))) - inner ℝ … (JJ (Lam ((if l < 2 then 0 else 6 / (↑l * (↑l + 1))) • p l)))
    simp only [map_smul,hp.1,inner_smul_right]
    --> ⊢ … ≤ 2 * (… * (↑l * (↑l + 1) * inner ℝ (JJ f) (JJ (p l)))) - … * (↑l * (↑l + 1) * inner ℝ (∑ x ∈ p.support, (if x < 2 then 0 else 6 / (↑x * (↑x + 1))) • JJ (p x)) (JJ (p l)))
    simp only [sum_inner,real_inner_smul_left,o,mul_ite,mul_zero,Finset.sum_ite_eq',hl,if_true]
    --> ⊢ 12 * inner ℝ (JJ f) (JJ (p l)) - 6 * ‖JJ (p l)‖ ^ 2 ≤ … - … * (↑l * (↑l + 1) * ((if l < 2 then 0 else 6 / (↑l * (↑l + 1))) * ‖JJ (p l)‖ ^ 2))
    have := sq_nonneg ‖JJ (p l)‖
    --> this : 0 ≤ ‖JJ (p l)‖ ^ 2
    by_cases h:l<2
    --> h : l < 2
    · rw [hp.2 l h]; /-> ⊢ 12 * 0 - 6 * ‖JJ (p l)‖ ^ 2 ≤ 2 * (… * (↑l * (↑l + 1) * 0)) - … -/ interval_cases l <;> norm_num <;> linarith
    --> h : ¬l < 2
    rw [if_neg h]
    --> ⊢ … ≤ 2 * (6 / (↑l * (↑l + 1)) * …) - 6 / (↑l * (↑l + 1)) * (↑l * (↑l + 1) * (6 / (↑l * (↑l + 1)) * ‖JJ (p l)‖ ^ 2))
    have h : (2:ℝ)≤l := by norm_cast; /-> ⊢ 2 ≤ l -/ omega
    have h : (6:ℝ)≤l*(l+1) := by nlinarith
    generalize (l*(l+1):ℝ)=t at h
    --> t : ℝ;  h : 6 ≤ t
    --> ⊢ … ≤ 2 * (6 / t * (t * inner ℝ (JJ f) (JJ (p l)))) - 6 / t * (t * (6 / t * ‖JJ (p l)‖ ^ 2))
    have t0 : 0<t := by linarith
    field_simp; /-> ⊢ (12 * inner ℝ (JJ f) (JJ (p l)) - 6 * ‖JJ (p l)‖ ^ 2) * t ≤ 6 * (inner ℝ (JJ f) (JJ (p l)) * 2 * t - 6 * ‖JJ (p l)‖ ^ 2) -/ nlinarith
  have d := ridge ((⨆ l,F l).map res.toLinearMap).topologicalClosure isClosed_closure (fun e n =>
    subset_closure ⟨lin e^n,(Submodule.span_le.2 (by rintro p ⟨l,_,h⟩; exact Submodule.mem_iSup_of_mem l h)) (pw e n),by simp⟩) (res f)
  --> d : res f ∈ (Submodule.map res.toLinearMap (⨆ l, F l)).topologicalClosure
  have : 12*inner ℝ (JJ f) (JJ f)-6*inner ℝ (JJ f) (JJ f) ≤ inner ℝ (JJ f) (JJ (Lam f)) :=
    closure_minimal (t:={q | 12*inner ℝ (JJ f) (TL q)-6*inner ℝ (TL q) (TL q) ≤ inner ℝ (JJ f) (JJ (Lam f))})
    (by rintro _ ⟨q,h,rfl⟩; exact key q h) (isClosed_le (by fun_prop) (by fun_prop)) d
  linarith
def YY (m:Fin 4) (x:Space) : ℝ := ![1,√3*x 0,√3*x 1,√3*x 2] m
def lm (m:Fin 4) : ℕ := ![0,1,1,1] m
lemma Ys (m) : ContDiff ℝ (⊤:ℕ∞) (YY m) := by unfold YY; /-> ⊢ ContDiff ℝ ↑⊤ fun x => ![1, √3 * x.ofLp 0, √3 * x.ofLp 1, √3 * x.ofLp 2] m -/ fin_cases m <;> simp <;> fun_prop
@[fun_prop] lemma Yc (m) : Continuous (YY m) := (Ys m).continuous
def YV (m:Fin 4) : SV := ⟨YY m,Ys m⟩
lemma YV0 : YV 0=1 := rfl
lemma YVs (k:Fin 3) : YV k.succ=√3 • lin (bv k) := by
  ext x; /-> x : Space  ⊢ ↑(YV k.succ) x = ↑(√3 • lin (bv k)) x -/ fin_cases k <;> simp [YV,YY,lina,i3]
lemma Yo (m n) : ∫ w, YY m w.1*YY n w.1 ∂ν=if m=n then 1 else 0 := by
  have a (e) : inner ℝ (JJ (lin e)) (JJ (lin e))=‖e‖^2/3 := by
    have : inner ℝ (JJ 1) (JJ (Lam (lin e^(0+2))))=0 := by simp [Lami]
    rw [Lamn,inner_sub_right,inner_smul_right,inner_smul_right,Jin,Jin] at this
    --> this : (↑0 + 2) * (↑0 + 3) * ∫ (w : ↑Sp), ↑1 ↑w * ↑(lin e ^ (0 + 2)) ↑w ∂ν - (↑0 + 2) * (↑0 + 1) * ‖e‖ ^ 2 * ∫ (w : ↑Sp), ↑1 ↑w * ↑(lin e ^ 0) ↑w ∂ν = 0
    rw [Jin]; simp [sq] at this ⊢; /-> this : 2 * 3 * ∫ (w : ↑Sp), ↑(lin e) ↑w * ↑(lin e) ↑w ∂ν - 2 * (‖e‖ * ‖e‖) = 0  ⊢ ∫ (w : ↑Sp), ↑(lin e) ↑w * ↑(lin e) ↑w ∂ν = ‖e‖ * ‖e‖ / 3 -/ linarith
  have b (e g) : inner ℝ (JJ (lin e)) (JJ (lin g))=inner ℝ e g/3 := by
    have := a (e+g)
    --> this : inner ℝ (JJ (lin (e + g))) (JJ (lin (e + g))) = ‖e + g‖ ^ 2 / 3
    rw [show lin (e+g)=lin e+lin g by ext; simp [lina,inner_add_left],map_add,real_inner_add_add_self,a,a,norm_add_sq_real] at this; /-> this : ‖e‖ ^ 2 / 3 + 2 * inner ℝ (JJ (lin e)) (JJ (lin g)) + ‖g‖ ^ 2 / 3 = (‖e‖ ^ 2 + 2 * inner ℝ e g + ‖g‖ ^ 2) / 3 -/ linarith
  have c (e) : inner ℝ (JJ 1) (JJ (lin e))=0 := by simpa [Lam1,inner_smul_right] using Lami 1 (lin e)
  refine (Jin (YV m) (YV n)).symm.trans ?_
  --> ⊢ inner ℝ (JJ (YV m)) (JJ (YV n)) = if m = n then 1 else 0
  cases m using Fin.cases <;> cases n using Fin.cases
  --> ⊢ inner ℝ (JJ (YV 0)) (JJ (YV 0)) = if 0 = 0 then 1 else 0
  · rw [Jin]; /-> ⊢ ∫ (w : ↑Sp), ↑(YV 0) ↑w * ↑(YV 0) ↑w ∂ν = if 0 = 0 then 1 else 0 -/ simp [YV0]
  --> i✝ : Fin 3  ⊢ inner ℝ (JJ (YV 0)) (JJ (YV i✝.succ)) = if 0 = i✝.succ then 1 else 0
  · simp [YV0,YVs,inner_smul_right,c,(Fin.succ_ne_zero _).symm]
  --> i✝ : Fin 3  ⊢ inner ℝ (JJ (YV i✝.succ)) (JJ (YV 0)) = if i✝.succ = 0 then 1 else 0
  · rw [real_inner_comm]; /-> ⊢ inner ℝ (JJ (YV 0)) (JJ (YV i✝.succ)) = if i✝.succ = 0 then 1 else 0 -/ simp [YV0,YVs,inner_smul_right,c]
  --> i✝¹ i✝ : Fin 3  ⊢ inner ℝ (JJ (YV i✝¹.succ)) (JJ (YV i✝.succ)) = if i✝¹.succ = i✝.succ then 1 else 0
  · simp [YVs,inner_smul_right,inner_smul_left,b,←mul_assoc,EuclideanSpace.inner_single_left]; /-> ⊢ 3 * ((if i✝¹ = i✝ then 1 else 0) / 3) = if i✝¹ = i✝ then 1 else 0 -/ split_ifs <;> norm_num
lemma gap (f:SV) : 6*∫ w, f.1 w.1^2 ∂ν ≤ (∑ k, ∫ w, LL k f.1 w.1^2 ∂ν)+∑ m, (6-lm m*(lm m+1):ℝ)*(∫ w, YY m w.1*f.1 w.1 ∂ν)^2 := by
  let a (m) := ∫ w, YY m w.1*f.1 w.1 ∂ν
  have A (m) : inner ℝ (JJ (YV m)) (JJ f)=a m := Jin _ _
  have A' (m) := (real_inner_comm _ _).trans (A m)
  --> A' : ∀ (m : Fin 4), inner ℝ (JJ f) (JJ (YV m)) = a m
  have o (m n) := (Jin (YV m) (YV n)).trans (Yo m n)
  --> o : ∀ (m n : Fin 4), inner ℝ (JJ (YV m)) (JJ (YV n)) = if m = n then 1 else 0
  have e (m) : Lam (YV m)=(lm m*(lm m+1):ℝ) • YV m := by
    cases m using Fin.cases with
    --> ⊢ Lam (YV 0) = (↑(lm 0) * (↑(lm 0) + 1)) • YV 0
    | zero => simp [YV0,Lam,lm]
    --> k : Fin 3  ⊢ Lam (YV k.succ) = (↑(lm k.succ) * (↑(lm k.succ) + 1)) • YV k.succ
    | succ k => rw [show lm k.succ=1 by fin_cases k <;> rfl,YVs,map_smul,Lam1,smul_comm]; /-> ⊢ 2 • √3 • lin (bv k) = (↑1 * (↑1 + 1)) • √3 • lin (bv k) -/ norm_num
  have sy (m) : inner ℝ (JJ (YV m)) (JJ (Lam f))=inner ℝ (JJ f) (JJ (Lam (YV m))) := by simp only [Lami]; /-> ⊢ ∑ k, inner ℝ (JJ ((DV k) (YV m))) (JJ ((DV k) f)) = ∑ k, inner ℝ (JJ ((DV k) f)) (JJ ((DV k) (YV m))) -/ simp only [real_inner_comm]
  let g := f-∑ m,a m • YV m
  have z (m) : inner ℝ (JJ g) (JJ (YV m))=0 := by simp [g,inner_sub_left,sum_inner,inner_smul_left,o,A']
  have h := gap0 g (z 0) (fun x => by
    --> x : Space  ⊢ inner ℝ (JJ g) (JJ (lin x)) = 0
    have z' (k) : inner ℝ (JJ g) (JJ (lin (bv k)))=0 := by simpa [YVs,inner_smul_right] using z k.succ
    rw [show lin x=∑ k,x k • lin (bv k) by ext; /-> ⊢ ↑(lin x) x✝ = ↑(∑ k, x.ofLp k • lin (bv k)) x✝ -/ simp [Fin.sum_univ_three,lina,i3]]
    --> ⊢ inner ℝ (JJ g) (JJ (∑ k, x.ofLp k • lin (bv k))) = 0
    simp [inner_sum,inner_smul_right,z'])
  --> h : 6 * inner ℝ (JJ g) (JJ g) ≤ inner ℝ (JJ g) (JJ (Lam g))
  simp only [g,map_sub,map_sum,map_smul,inner_sub_left,inner_sub_right,sum_inner,inner_sum,real_inner_smul_left,inner_smul_right,sy,e,o,A,A'] at h
  --> h : 6 * (inner ℝ (JJ f) (JJ f) - ∑ x, a x * a x - ∑ x, a x * (a x - ∑ x_1, a x_1 * if x_1 = x then 1 else 0)) ≤ inner ℝ (JJ f) (JJ (Lam f)) - ∑ x, a x * (↑(lm x) * (↑(lm x) + 1) * a x) - ∑ x, a x * (↑(lm x) * (↑(lm x) + 1) * (a x - ∑ x_1, a x_1 * if x_1 = x then 1 else 0))
  rw [Lami] at h; simp only [Jin,←sq,DVa] at h
  --> h : 6 * (∫ (w : ↑Sp), ↑f ↑w ^ 2 ∂ν - ∑ x, a x ^ 2 - …) ≤ ∑ x, ∫ (w : ↑Sp), (fderiv ℝ ↑f ↑w) (AA x ↑w) ^ 2 ∂ν - … - …
  change _ ≤ _+∑ m,_*a m^2
  --> ⊢ 6 * ∫ (w : ↑Sp), ↑f ↑w ^ 2 ∂ν ≤ ∑ k, ∫ (w : ↑Sp), LL k ↑f ↑w ^ 2 ∂ν + ∑ m, (6 - ↑(lm m) * (↑(lm m) + 1)) * a m ^ 2
  simp [Fin.sum_univ_four,lm,LL] at h ⊢; /-> h : 6 * (∫ (w : ↑Sp), ↑f ↑w ^ 2 ∂ν - (a 0 ^ 2 + a 1 ^ 2 + a 2 ^ 2 + a 3 ^ 2)) ≤ … - (a 1 * ((1 + 1) * a 1) + a 2 * ((1 + 1) * a 2) + a 3 * ((1 + 1) * a 3))  ⊢ 6 * ∫ (w : ↑Sp), ↑f ↑w ^ 2 ∂ν ≤ ∑ k, ∫ (w : ↑Sp), (fderiv ℝ ↑f ↑w) (AA k ↑w) ^ 2 ∂ν + (6 * a 0 ^ 2 + (6 - (1 + 1)) * a 1 ^ 2 + (6 - (1 + 1)) * a 2 ^ 2 + (6 - (1 + 1)) * a 3 ^ 2) -/ linarith
end
section
open Set Metric Function
abbrev XX (N:ℕ) := Fin N → Space
section
variable {N:ℕ}
def TT (i:Fin N) : XX N × Space ≃ᵐ XX N × Space :=
  MeasurableEquiv.ofInvolutive (fun p => (update p.1 i p.2,p.1 i)) (by intro p; simp) (by fun_prop)
lemma TTa (i:Fin N) (p) : TT i p=(update p.1 i p.2,p.1 i) := rfl
lemma TTm (i:Fin N) : MeasurePreserving (TT i) (volume.prod volume) (volume.prod volume) := …  -- left out, as it's proved elsewhere
lemma slice (i:Fin N) {w:Space→ℝ} {F:XX N→ℝ} (hw:Integrable w) (h:Integrable F) :
    Integrable (fun x:XX N => (∫ y,F (update x i y))*w (x i)) ∧ ∫ x:XX N,(∫ y,F (update x i y))*w (x i)=(∫ x,F x)*∫ y,w y := by
  have a := (TTm i).integrable_comp_of_integrable (h.mul_prod hw)
  --> a : Integrable ((fun z => F z.1 * w z.2) ∘ ⇑(TT i)) (volume.prod volume)
  have b := (TTm i).integral_comp' (fun p => F p.1*w p.2)
  --> b : ∫ (x : XX N × Space), F ((TT i) x).1 * w ((TT i) x).2 ∂volume.prod volume = ∫ (y : XX N × Space), F y.1 * w y.2 ∂volume.prod volume
  rw [integral_prod_mul] at b
  --> b : … = (∫ (x : XX N), F x) * ∫ (y : Space), w y
  exact ⟨by simpa [TTa,integral_mul_const] using a.integral_prod_left,by simpa [TTa,integral_mul_const] using (integral_prod _ a).symm.trans b⟩
lemma exw : ∃ w:Space→ℝ, Integrable w ∧ (∀ x,0≤w x) ∧ ∫ x,w x=1 :=
  let b : ContDiffBump (0:Space) := default
  ⟨b.normed volume,b.integrable_normed,b.nonneg_normed,b.integral_normed⟩
structure CC {E:Type} [TopologicalSpace E] (f:E→ℝ) : Prop where
  c : Continuous f
  s : HasCompactSupport f
lemma CC.mul {E:Type} [TopologicalSpace E] {f g:E→ℝ} (h:CC f) (k:Continuous g) : CC fun x => f x*g x := ⟨h.c.mul k,h.s.mul_right⟩
lemma CC.sq {E:Type} [TopologicalSpace E] {f:E→ℝ} (h:CC f) : CC fun x => f x^2 := by simpa [pow_two] using h.mul h.c
lemma CC.i {E:Type} [TopologicalSpace E] [MeasureSpace E] [OpensMeasurableSpace E] [IsFiniteMeasureOnCompacts (volume:Measure E)] {f:E→ℝ} (h:CC f) : Integrable f := h.c.integrable_of_hasCompactSupport h.s
lemma CC.up {f:XX N→ℝ} (h:CC f) (x:XX N) (i) : CC fun y => f (update x i y) :=
  ⟨h.c.comp (by fun_prop),h.s.comp_isClosedEmbedding (isClosedEmbedding_update x i)⟩
lemma locC : LocallyIntegrable (fun x:Space => 1/‖x‖) :=
  locallyIntegrable_of_norm_le_rpow (by simp) (C:=1) (α:=1) (by simp) (.of_forall fun x => by simp [Real.rpow_neg_one]) (Measurable.aestronglyMeasurable (by fun_prop))
lemma CC.cou1 {f:Space→ℝ} (h:CC f) (c:Space) : Integrable fun x => f x/‖x-c‖ := by
  have := (locC.integrable_smul_left_of_hasCompactSupport (h.c.comp (continuous_add_const c)) (h.s.comp_homeomorph (Homeomorph.addRight c))).comp_sub_right c
  --> this : Integrable (fun t => (f ∘ fun x => x + c) (t - c) • (1 / ‖t - c‖)) volume
  simpa [div_eq_mul_inv] using this
lemma CC.cou {f:XX N→ℝ} (h:CC f) (i) (c:XX N→Space) (hc:Continuous c) (u:∀ x y,c (update x i y)=c x) : Integrable fun x => f x/‖x i-c x‖ := by
  obtain ⟨R,hR⟩ := h.s.exists_bound_of_continuousOn (f:=fun x => x i-c x) (by fun_prop)
  --> R : ℝ;  hR : ∀ x ∈ tsupport f, ‖x i - c x‖ ≤ R
  obtain ⟨C,hC⟩ := h.s.exists_bound_of_continuous h.c
  --> C : ℝ;  hC : ∀ (x : XX N), ‖f x‖ ≤ C
  have C0 : 0≤C := (norm_nonneg _).trans (hC 0)
  let K := (fun p:XX N×Space => update p.1 i p.2) '' (tsupport f ×ˢ closedBall 0 1)
  have hK : IsCompact K := (IsCompact.prod h.s (isCompact_closedBall _ _)).image (by fun_prop)
  have a : Integrable (K.indicator fun _=>C) := (integrable_indicator_iff hK.measurableSet).2 (continuousOn_const.integrableOn_compact hK)
  --> a : Integrable (K.indicator fun x => C) volume
  have b := (integrable_indicator_iff measurableSet_closedBall).2 (locC.integrableOn_isCompact (isCompact_closedBall 0 R))
  --> b : Integrable ((closedBall 0 R).indicator fun x => 1 / ‖x‖) volume
  have m : MeasurePreserving (fun p:XX N×Space => (p.1,p.2-c p.1)) (volume.prod volume) (volume.prod volume) :=
    (MeasurePreserving.id volume).skew_product (g:=fun x y => y-c x) (by fun_prop) (.of_forall fun x => map_sub_right_eq_self _ _)
  have d := (m.comp (TTm i)).integrable_comp_of_integrable (a.mul_prod b)
  --> d : Integrable ((fun z => K.indicator (fun x => C) z.1 * (closedBall 0 R).indicator (fun x => 1 / ‖x‖) z.2) ∘ (fun p => (p.1, p.2 - c p.1)) ∘ ⇑(TT i)) (volume.prod volume)
  have fc := h.c
  --> fc : Continuous f
  have e : IntegrableOn (fun p:XX N×Space => f p.1/‖p.1 i-c p.1‖) (univ ×ˢ closedBall 0 1) (volume.prod volume) := by
    refine Integrable.mono' d.integrableOn (Measurable.aestronglyMeasurable (by fun_prop)) (ae_restrict_of_forall_mem (MeasurableSet.univ.prod measurableSet_closedBall) fun p hp => ?_)
    --> p : XX N × Space;  hp : p ∈ univ ×ˢ closedBall 0 1
    --> ⊢ ‖f p.1 / ‖p.1 i - c p.1‖‖ ≤ ((fun z => K.indicator (fun x => C) z.1 * (closedBall 0 R).indicator (fun x => 1 / ‖x‖) z.2) ∘ (fun p => (p.1, p.2 - c p.1)) ∘ ⇑(TT i)) p
    simp only [comp,TTa,u]
    --> ⊢ ‖f p.1 / ‖p.1 i - c p.1‖‖ ≤ K.indicator (fun x => C) (update p.1 i p.2) * (closedBall 0 R).indicator (fun x => 1 / ‖x‖) (p.1 i - c p.1)
    by_cases z:f p.1=0
    --> z : f p.1 = 0
    · rw [z,zero_div,norm_zero]; /-> ⊢ 0 ≤ K.indicator (fun x => C) (update p.1 i p.2) * (closedBall 0 R).indicator (fun x => 1 / ‖x‖) (p.1 i - c p.1) -/ exact mul_nonneg (indicator_nonneg (fun _ _=>C0) _) (indicator_nonneg (fun _ _=>by positivity) _)
    --> z : ¬f p.1 = 0
    have s := subset_tsupport f z
    --> s : p.1 ∈ tsupport f
    rw [indicator_of_mem (show _∈K from ⟨p,⟨s,hp.2⟩,rfl⟩),indicator_of_mem (mem_closedBall_zero_iff.2 (hR _ s)),norm_div,norm_norm,mul_one_div]
    --> ⊢ ‖f p.1‖ / ‖p.1 i - c p.1‖ ≤ C / ‖p.1 i - c p.1‖
    gcongr; /-> ⊢ ‖f p.1‖ ≤ C -/ exact hC _
  rw [IntegrableOn,←Measure.prod_restrict,Measure.restrict_univ] at e
  --> e : Integrable (fun p => f p.1 / ‖p.1 i - c p.1‖) (volume.prod (volume.restrict (closedBall 0 1)))
  exact Integrable.of_comp_fst (f:=fun x => f x/‖x i-c x‖) e (by simpa using (measure_closedBall_pos volume (0:Space) one_pos).ne')
lemma CC.cou2 {f:XX N→ℝ} (h:CC f) {i j} (n:i≠j) : Integrable fun x => f x/‖x i-x j‖ :=
  h.cou i (· j) (by fun_prop) (by simp [n.symm])
def ct (φ:Space→ℝ) (ψ:XX N→ℝ) (i:Fin N) (x:XX N) := ∫ y,φ y*ψ (update x i y)
lemma l2i {E:Type} [MeasureSpace E] {f g:E→ℝ} (a:MemLp f 2) (b:MemLp g 2) : inner ℝ (a.toLp f) (b.toLp g)=∫ x,f x*g x := …  -- left out, as it's much like another proof
lemma pauli {φ w:Space→ℝ} {ψ:XX N→ℝ} (mφ:Measurable φ) (hφ:MemLp φ 2) (h:CC ψ) {up} (P:Pauli up ψ) (hw:Integrable w) (w1:∫ x,w x=1) :
    (∀ i,Integrable fun x => ct φ ψ i x^2*w (x i)) ∧ ∑ i,∫ x,ct φ ψ i x^2*w (x i) ≤ 2*(∫ y,φ y^2)*∫ x,ψ x^2 := by
  have hc := h.c
  --> hc : Continuous ψ
  have m (i) : Measurable (ct φ ψ i) := (StronglyMeasurable.integral_prod_right' (f:=fun p:XX N×Space => φ p.2*ψ (update p.1 i p.2)) (Measurable.stronglyMeasurable (by fun_prop))).measurable
  have u (i x y) : ct φ ψ i (update x i y)=ct φ ψ i x := by simp [ct]
  have I (i) {v:Space→ℝ} (hv:Integrable v) : Integrable fun x => ct φ ψ i x^2*v (x i) := by
    refine ((slice i hv.norm h.sq.i).1.const_mul (∫ y,φ y^2)).mono' (((m i).pow_const 2).aestronglyMeasurable.mul (hv.1.comp_quasiMeasurePreserving (Measure.quasiMeasurePreserving_eval (fun _=>volume) i))) (.of_forall fun x => ?_)
    --> x : XX N
    --> ⊢ ‖ct φ ψ i x ^ 2 * v (x i)‖ ≤ (∫ (y : Space), φ y ^ 2) * ((∫ (y : Space), ψ (update x i y) ^ 2) * ‖v (x i)‖)
    have b : MemLp _ 2 volume := (h.up x i).c.memLp_of_hasCompactSupport (h.up x i).s
    --> b : MemLp (fun y => ψ (update x i y)) 2 volume
    have := real_inner_mul_inner_self_le (hφ.toLp _) (b.toLp _)
    --> this : inner ℝ (MemLp.toLp φ hφ) (MemLp.toLp (fun y => ψ (update x i y)) b) * inner ℝ (MemLp.toLp φ hφ) (MemLp.toLp (fun y => ψ (update x i y)) b) ≤ inner ℝ (MemLp.toLp φ hφ) (MemLp.toLp φ hφ) * inner ℝ (MemLp.toLp (fun y => ψ (update x i y)) b) (MemLp.toLp (fun y => ψ (update x i y)) b)
    simp only [l2i,←sq] at this
    --> this : (∫ (x_1 : Space), φ x_1 * ψ (update x i x_1)) ^ 2 ≤ (∫ (x : Space), φ x ^ 2) * ∫ (x_1 : Space), ψ (update x i x_1) ^ 2
    rw [norm_mul,Real.norm_of_nonneg (sq_nonneg _),←mul_assoc]; /-> ⊢ ct φ ψ i x ^ 2 * ‖v (x i)‖ ≤ ((∫ (y : Space), φ y ^ 2) * ∫ (y : Space), ψ (update x i y) ^ 2) * ‖v (x i)‖ -/ exact mul_le_mul_of_nonneg_right this (norm_nonneg _)
  refine ⟨fun i => I i hw,?_⟩
  --> ⊢ ∑ i, ∫ (x : XX N), ct φ ψ i x ^ 2 * w (x i) ≤ (2 * ∫ (y : Space), φ y ^ 2) * ∫ (x : XX N), ψ x ^ 2
  have p2 := hφ.integrable_sq
  --> p2 : Integrable (fun x => φ x ^ 2) volume
  have L (i) : MemLp (fun x => ct φ ψ i x*φ (x i)) 2 := (memLp_two_iff_integrable_sq (Measurable.aestronglyMeasurable (by fun_prop))).2 (by simpa [mul_pow] using I i p2)
  have Lψ : MemLp ψ 2 := hc.memLp_of_hasCompactSupport h.s
  let t (i) := ∫ x,ct φ ψ i x^2*w (x i)
  set n := ∫ y,φ y^2 with hn
  --> ⊢ ∑ i, ∫ (x : XX N), ct φ ψ i x ^ 2 * w (x i) ≤ 2 * n * ∫ (x : XX N), ψ x ^ 2
  have S (i) {f g:XX N→ℝ} (a:MemLp f 2) (b:MemLp g 2) : inner ℝ (a.toLp f) (b.toLp g)=∫ x:XX N,(∫ y,f (update x i y)*g (update x i y))*w (x i) := by
    rw [l2i]; /-> ⊢ ∫ (x : XX N), f x * g x = ∫ (x : XX N), (∫ (y : Space), f (update x i y) * g (update x i y)) * w (x i) -/ simpa [w1] using (slice i hw (a.integrable_mul b)).2.symm
  have A (i) : inner ℝ ((L i).toLp _) (Lψ.toLp _)=t i := by
    rw [S i]; simp only [u,update_self,mul_assoc,integral_const_mul,t,sq]; /-> ⊢ ∫ (x : XX N), ct φ ψ i x * ((∫ (a : Space), φ a * ψ (update x i a)) * w (x i)) = ∫ (x : XX N), ct φ ψ i x * (ct φ ψ i x * w (x i)) -/ rfl
  --> A : ∀ (i : Fin N), inner ℝ (MemLp.toLp (fun x => ct φ ψ i x * φ (x i)) ⋯) (MemLp.toLp ψ Lψ) = t i
  have B (i) : inner ℝ ((L i).toLp _) ((L i).toLp _)=n*t i := by
    rw [S i]; simp only [u,update_self,←sq,mul_pow,integral_const_mul,t,←hn]
    --> ⊢ ∫ (x : XX N), ct φ ψ i x ^ 2 * n * w (x i) = n * ∫ (x : XX N), ct φ ψ i x ^ 2 * w (x i)
    rw [←integral_const_mul]; congr 1; ext x; /-> x : XX N  ⊢ ct φ ψ i x ^ 2 * n * w (x i) = n * (ct φ ψ i x ^ 2 * w (x i)) -/ ring
  --> B : ∀ (i : Fin N), inner ℝ (MemLp.toLp (fun x => ct φ ψ i x * φ (x i)) ⋯) (MemLp.toLp (fun x => ct φ ψ i x * φ (x i)) ⋯) = n * t i
  have O (i j:Fin N) (ne:i≠j) (s:i.val<up ↔ j.val<up) : inner ℝ ((L i).toLp _) ((L j).toLp _)=0 := by
    rw [S i]; simp only [u,update_self,mul_assoc,integral_const_mul,update_of_ne ne.symm]
    --> ⊢ ∫ (x : XX N), ct φ ψ i x * ((∫ (a : Space), φ a * (ct φ ψ j (update x i a) * φ (x j))) * w (x i)) = 0
    suffices ∀ x:XX N, ∫ y,φ y*ct φ ψ j (update x i y)=0 by simp [←mul_assoc,integral_mul_const,this]
    intro x
    --> x : XX N
    let G (p:Space×Space) := ψ (update (update x i p.1) j p.2)
    have Gs : HasCompactSupport G := HasCompactSupport.of_support_subset_isCompact (IsCompact.image h.s (f:=fun x:XX N => (x i,x j)) (by fun_prop)) (fun p hp => ⟨_,subset_tsupport ψ hp,by simp [ne]⟩)
    have GL2 : MemLp G 2 (volume.prod volume) := Continuous.memLp_of_hasCompactSupport (by fun_prop) Gs
    have FL : MemLp (fun p:Space×Space => φ p.1*φ p.2) 2 (volume.prod volume) := (memLp_two_iff_integrable_sq (Measurable.aestronglyMeasurable (by fun_prop))).2 (by simpa [mul_pow] using p2.mul_prod p2)
    have sw := integral_integral_swap (f:=fun y z => φ y*φ z*G (y,z)) (FL.integrable_mul GL2)
    --> sw : ∫ (x : Space), ∫ (y : Space), φ x * φ y * G (x, y) ∂volume ∂volume = ∫ (y : Space), ∫ (x : Space), φ x * φ y * G (x, y) ∂volume ∂volume
    have an (y z) : φ y*φ z*G (y,z)= -(φ z*φ y*G (z,y)) := by
      have : G (y,z)= -G (z,y) := by
        simp only [G]; rw [←P i j ne s]; congr 1; funext k; simp only [comp,update_apply,Equiv.swap_apply_def]; /-> k : Fin N  ⊢ (if k = j then z else if k = i then y else x k) = if (if k = i then j else if k = j then i else k) = j then y else if (if k = i then j else if k = j then i else k) = i then z else x (if k = i then j else if k = j then i else k) -/ grind
      rw [this]; /-> ⊢ φ y * φ z * -G (z, y) = -(φ z * φ y * G (z, y)) -/ ring
    conv_rhs at sw => enter [2,z,2,y]; rw [an]
    --> sw : … = ∫ (z : Space), ∫ (y : Space), -(φ z * φ y * G (z, y)) ∂volume ∂volume
    simp only [integral_neg,mul_assoc,integral_const_mul,G] at sw
    --> sw : ∫ (x_1 : Space), φ x_1 * ∫ (a : Space), φ a * ψ (update (update x i x_1) j a) ∂volume ∂volume = -∫ (x_1 : Space), φ x_1 * ∫ (a : Space), φ a * ψ (update (update x i x_1) j a) ∂volume ∂volume
    unfold ct; /-> ⊢ ∫ (y : Space), φ y * ∫ (y_1 : Space), φ y_1 * ψ (update (update x i y) j y_1) = 0 -/ linarith
  --> O : ∀ (i j : Fin N), i ≠ j → (↑i < up ↔ ↑j < up) → inner ℝ (MemLp.toLp (fun x => ct φ ψ i x * φ (x i)) ⋯) (MemLp.toLp (fun x => ct φ ψ j x * φ (x j)) ⋯) = 0
  have K (s:Finset (Fin N)) (hs:∀ i∈s,∀ j∈s,(i.val<up ↔ j.val<up)) : ∑ i∈s,t i ≤ n*∫ x,ψ x^2 := by
    have c := real_inner_mul_inner_self_le (∑ i∈s,(L i).toLp _) (Lψ.toLp _)
    --> c : inner ℝ (∑ i ∈ s, MemLp.toLp (fun x => ct φ ψ i x * φ (x i)) ⋯) (MemLp.toLp ψ Lψ) * inner ℝ (∑ i ∈ s, MemLp.toLp (fun x => ct φ ψ i x * φ (x i)) ⋯) (MemLp.toLp ψ Lψ) ≤ inner ℝ (∑ i ∈ s, MemLp.toLp (fun x => ct φ ψ i x * φ (x i)) ⋯) (∑ i ∈ s, MemLp.toLp (fun x => ct φ ψ i x * φ (x i)) ⋯) * inner ℝ (MemLp.toLp ψ Lψ) (MemLp.toLp ψ Lψ)
    have e : inner ℝ (∑ i∈s,(L i).toLp _) (∑ i∈s,(L i).toLp _)=n*∑ i∈s,t i := by
      rw [sum_inner,Finset.mul_sum]; refine Finset.sum_congr rfl fun i hi => ?_
      --> i : Fin N;  hi : i ∈ s  ⊢ inner ℝ (MemLp.toLp (fun x => ct φ ψ i x * φ (x i)) ⋯) … = n * t i
      rw [inner_sum,Finset.sum_eq_single_of_mem i hi (fun j hj ne => O i j ne.symm (hs i hi j hj)),B]
    --> e : inner ℝ (∑ i ∈ s, MemLp.toLp (fun x => ct φ ψ i x * φ (x i)) ⋯) (∑ i ∈ s, MemLp.toLp (fun x => ct φ ψ i x * φ (x i)) ⋯) = n * ∑ i ∈ s, t i
    rw [e,sum_inner] at c; simp only [A] at c; simp only [l2i,←sq] at c
    --> c : (∑ x ∈ s, t x) ^ 2 ≤ (n * ∑ x ∈ s, t x) * ∫ (x : XX N), ψ x ^ 2
    have : 0≤n*∫ x,ψ x^2 := by positivity
    by_contra! k; /-> k : n * ∫ (x : XX N), ψ x ^ 2 < ∑ i ∈ s, t i  ⊢ False -/ nlinarith
  have a := K (Finset.univ.filter (·.val<up)) (by grind)
  --> a : ∑ i with ↑i < up, t i ≤ n * ∫ (x : XX N), ψ x ^ 2
  have b := K (Finset.univ.filter (¬ ·.val<up)) (by grind)
  --> b : ∑ i with ¬↑i < up, t i ≤ n * ∫ (x : XX N), ψ x ^ 2
  have := Finset.sum_filter_add_sum_filter_not Finset.univ (·.val<up) t
  --> this : ∑ x with ↑x < up, t x + ∑ x with ¬↑x < up, t x = ∑ x, t x
  change ∑ i,t i ≤ _; /-> ⊢ ∑ i, t i ≤ 2 * n * ∫ (x : XX N), ψ x ^ 2 -/ linarith
def pd (k:Fin 3) (f:Space→ℝ) (x:Space) := fderiv ℝ f x (EuclideanSpace.single k 1)
lemma ccd {E:Type} [NormedAddCommGroup E] [NormedSpace ℝ E] {f:E→ℝ} (h:ContDiff ℝ 1 f) (s:HasCompactSupport f) (v:E) : CC fun x => fderiv ℝ f x v :=
  ⟨(h.continuous_fderiv (by simp)).clm_apply continuous_const,s.fderiv_apply ℝ v⟩
lemma pdup {f:XX N→ℝ} (h:ContDiff ℝ 1 f) (x i k y) : pd k (fun y => f (update x i y)) y=fderiv ℝ f (update x i y) (Pi.single i (EuclideanSpace.single k 1)) := by
  have := ((h.differentiable (by simp) _).hasFDerivAt.comp y (hasFDerivAt_update (𝕜:=ℝ) (i:=i) x y)).fderiv
  --> this : fderiv ℝ (f ∘ update x i) y = fderiv ℝ f (update x i y) ∘SL ContinuousLinearMap.pi (Pi.single i (ContinuousLinearMap.id ℝ Space))
  unfold pd; erw [this]; simp only [ContinuousLinearMap.comp_apply]; congr 1; funext j
  --> j : Fin N
  --> ⊢ (ContinuousLinearMap.pi (Pi.single i (ContinuousLinearMap.id ℝ Space))) (EuclideanSpace.single k 1) j = Pi.single i (EuclideanSpace.single k 1) j
  by_cases e:j=i
  --> e : j = i
  · subst e; /-> this : fderiv ℝ (f ∘ update x j) y = fderiv ℝ f (update x j y) ∘SL ContinuousLinearMap.pi (Pi.single j (ContinuousLinearMap.id ℝ Space))  ⊢ (ContinuousLinearMap.pi (Pi.single j (ContinuousLinearMap.id ℝ Space))) (EuclideanSpace.single k 1) j = Pi.single j (EuclideanSpace.single k 1) j -/ simp
  --> e : ¬j = i
  · simp [e]
lemma kini {f:XX N→ℝ} (h:ContDiff ℝ 1 f) (s:HasCompactSupport f) (m) : Integrable (kinetic m f) :=
  integrable_finset_sum _ fun _ _ => integrable_finset_sum _ fun _ _ => (ccd h s _).sq.i.div_const _
def nuc (A:Fin 13) : Space := (nuclei.get ⟨A.1,A.2⟩).2
lemma nuce : nuclei=List.ofFn fun A => ((18:ℝ),nuc A) := rfl
lemma nucd (A B) (h:A≠B) : 7.1 ≤ ‖nuc A-nuc B‖ := by
  apply le_of_sq_le_sq _ (norm_nonneg _)
  --> ⊢ 7.1 ^ 2 ≤ ‖nuc A - nuc B‖ ^ 2
  simp only [EuclideanSpace.norm_sq_eq,Fin.sum_univ_three,PiLp.sub_apply,Real.norm_eq_abs,sq_abs]
  --> ⊢ 7.1 ^ 2 ≤ ((nuc A).ofLp 0 - (nuc B).ofLp 0) ^ 2 + ((nuc A).ofLp 1 - (nuc B).ofLp 1) ^ 2 + ((nuc A).ofLp 2 - (nuc B).ofLp 2) ^ 2
  fin_cases A <;> fin_cases B <;> first | exact absurd rfl h | (simp [nuc,nuclei]; norm_num)
def NR : ℝ := ∑ A,∑ B,1/‖nuc A-nuc B‖
def VV (x:XX N) : ℝ := (∑ i,∑ j,1/‖x i-x j‖)/2-18*∑ i,∑ A,1/‖x i-nuc A‖+162*NR
lemma pote (x:XX N) (u) : (molecule N u nuclei).potential x=VV x := by
  have a (n) (p:XX n) : nuclearRepulsion (List.ofFn fun A => (18,p A))=162*∑ A,∑ B,1/‖p A-p B‖ := by
    induction n with
    --> p : XX 0
    | zero => simp [nuclearRepulsion]
    | succ n h =>
      --> h : ∀ (p : XX n), nuclearRepulsion (List.ofFn fun A => (18, p A)) = 162 * ∑ A, ∑ B, 1 / ‖p A - p B‖
      --> p : XX (n + 1)
      rw [List.ofFn_succ,nuclearRepulsion,h]
      --> ⊢ (List.map (fun m => (18, p 0).1 * m.1 / ‖(18, p 0).2 - m.2‖) (List.ofFn fun i => (18, p i.succ))).sum + 162 * ∑ A, ∑ B, 1 / ‖p A.succ - p B.succ‖ = 162 * ∑ A, ∑ B, 1 / ‖p A - p B‖
      simp [Fin.sum_univ_succ,List.sum_ofFn,Finset.sum_add_distrib,norm_sub_rev _ (p 0),div_eq_mul_inv,←Finset.mul_sum]; /-> ⊢ 18 * 18 * ∑ i, ‖p 0 - p i.succ‖⁻¹ + 162 * ∑ x, ∑ x_1, ‖p x.succ - p x_1.succ‖⁻¹ = 162 * (∑ i, ‖p 0 - p i.succ‖⁻¹ + (∑ i, ‖p 0 - p i.succ‖⁻¹ + ∑ x, ∑ x_1, ‖p x.succ - p x_1.succ‖⁻¹)) -/ ring
  have b : ∑ i,∑ j,1/‖x i-x j‖=2*∑ i,∑ j∈Finset.Iio i,1/‖x i-x j‖ := by
    simp only [←Finset.filter_gt_eq_Iio,Finset.sum_filter,two_mul]
    --> ⊢ ∑ i, ∑ j, 1 / ‖x i - x j‖ = (∑ x_1, ∑ a, if a < x_1 then 1 / ‖x x_1 - x a‖ else 0) + ∑ x_1, ∑ a, if a < x_1 then 1 / ‖x x_1 - x a‖ else 0
    conv_rhs => rhs; rw [Finset.sum_comm]
    --> ⊢ ∑ i, ∑ j, 1 / ‖x i - x j‖ = … + ∑ y, ∑ x_1, if y < x_1 then 1 / ‖x x_1 - x y‖ else 0
    simp only [←Finset.sum_add_distrib]; congr! 2 with i _ j
    --> i : Fin N;  a✝¹ : i ∈ Finset.univ;  j : Fin N;  a✝ : j ∈ Finset.univ
    --> ⊢ 1 / ‖x i - x j‖ = (if j < i then 1 / ‖x i - x j‖ else 0) + if i < j then 1 / ‖x j - x i‖ else 0
    rcases lt_trichotomy i j with h|h|h
    --> h : i < j
    · simp [h,h.not_gt,norm_sub_rev]
    --> h : i = j
    · simp [h]
    --> h : j < i
    · simp [h,h.not_gt]
  simp only [molecule,coulomb,VV,nuce,a,b,NR,List.map_ofFn,List.sum_ofFn,comp,Finset.sum_sub_distrib]
  --> ⊢ ∑ x_1, ∑ j < x_1, 1 / ‖x x_1 - x j‖ - ∑ x_1, ∑ x_2, 18 / ‖x x_1 - nuc x_2‖ + 162 * ∑ A, ∑ B, 1 / ‖nuc A - nuc B‖ = (2 * ∑ x_1, ∑ j < x_1, 1 / ‖x x_1 - x j‖) / 2 - 18 * ∑ i, ∑ A, 1 / ‖x i - nuc A‖ + 162 * ∑ A, ∑ B, 1 / ‖nuc A - nuc B‖
  simp only [div_eq_mul_inv,←Finset.mul_sum]; /-> ⊢ 1 * ∑ i, ∑ i_1 < i, ‖x i - x i_1‖⁻¹ - 18 * ∑ i, ∑ i_1, ‖x i - nuc i_1‖⁻¹ + 162 * (1 * ∑ i, ∑ i_1, ‖nuc i - nuc i_1‖⁻¹) = 2 * (1 * ∑ i, ∑ i_1 < i, ‖x i - x i_1‖⁻¹) * 2⁻¹ - 18 * (1 * ∑ i, ∑ i_1, ‖x i - nuc i_1‖⁻¹) + 162 * (1 * ∑ i, ∑ i_1, ‖nuc i - nuc i_1‖⁻¹) -/ ring
lemma CC.cou3 {f:XX N→ℝ} (h:CC f) (i j) : Integrable fun x => 1/‖x i-x j‖*f x := by
  by_cases e:i=j
  · simp [e]
  · simpa only [one_div_mul_eq_div] using h.cou2 e
lemma CC.cou4 {f:XX N→ℝ} (h:CC f) (i c) : Integrable fun x => 1/‖x i-c‖*f x := by
  simpa only [one_div_mul_eq_div] using h.cou i (fun _=>c) (by fun_prop) (by simp)
lemma CC.pot {f:XX N→ℝ} (h:CC f) : Integrable fun x => VV x*f x := by
  simp only [VV,add_mul,sub_mul,div_mul_eq_mul_div _ (2:ℝ),mul_assoc (18:ℝ),Finset.sum_mul]
  --> ⊢ Integrable (fun x => (∑ x_1, ∑ i, 1 / ‖x x_1 - x i‖ * f x) / 2 - 18 * ∑ x_1, ∑ i, 1 / ‖x x_1 - nuc i‖ * f x + 162 * NR * f x) volume
  exact (((integrable_finset_sum _ fun i _ => integrable_finset_sum _ fun j _ => h.cou3 i j).div_const _).sub
    ((integrable_finset_sum _ fun i _ => integrable_finset_sum _ fun j _ => h.cou4 i _).const_mul _)).add (h.i.const_mul _)
end
structure HI {E:Type} [MeasureSpace E] (f:E→ℝ) (a:ℝ) : Prop where
  i : Integrable f
  e : ∫ x,f x=a
section
variable {E:Type} [MeasureSpace E] {f g:E→ℝ} {a b:ℝ}
lemma HI.of (h:Integrable f) : HI f (∫ x,f x) := ⟨h,rfl⟩
lemma HI.add (h:HI f a) (k:HI g b) : HI (fun x=>f x+g x) (a+b) := ⟨h.i.add k.i,by rw [integral_add h.i k.i,h.e,k.e]⟩
lemma HI.sub (h:HI f a) (k:HI g b) : HI (fun x=>f x-g x) (a-b) := ⟨h.i.sub k.i,by rw [integral_sub h.i k.i,h.e,k.e]⟩
lemma HI.mul (h:HI f a) (c:ℝ) : HI (fun x=>c*f x) (c*a) := ⟨h.i.const_mul c,by rw [integral_const_mul,h.e]⟩
lemma HI.sum {ι:Type} [Fintype ι] {f:ι→E→ℝ} {a:ι→ℝ} (h:∀ i,HI (f i) (a i)) : HI (fun x=>∑ i,f i x) (∑ i,a i) := …  -- left out, as it's much like another proof
lemma HI.cg (h:HI f a) (e:∀ x,f x=g x) (k:a=b) : HI g b := by rwa [←funext e,←k]
lemma HI.le (h:HI f a) (k:HI g b) (e:∀ x,f x≤g x) : a≤b := by rw [←h.e,←k.e]; exact integral_mono h.i k.i e
end
lemma HI.tr {f:Space→ℝ} {a} (h:HI f a) (c:Space) : HI (fun x=>f (x-c)) a := ⟨h.i.comp_sub_right c,by rw [integral_sub_right_eq_self,h.e]⟩
end
section
open Set Metric Numerics
def KS (a b:ℝ) (d:Space) := ∫ w,1/max ‖d-b • w.1‖ a ∂ν
lemma KSi {a:ℝ} (h:0<a) (b:ℝ) (d:Space) : Integrable (fun w:Sp => 1/max ‖d-b • w.1‖ a) ν :=
  sint (Continuous.div (by fun_prop) (by fun_prop) fun _=>by positivity)
lemma KS0 (a) {b:ℝ} (h:0<b) : KS a b 0=1/max a b := by simp [KS,nsm h.le,max_comm]
lemma iabs (a b:ℝ) : ∫ t in a..b,|t|=(sgq b-sgq a)/2 := by
  have (b:ℝ) : ∫ t in 0..b,|t|=sgq b/2 := by
    rcases le_total 0 b with h|h
    --> h : 0 ≤ b
    · rw [intervalIntegral.integral_congr (g:=fun t=>t) (fun t ht=>abs_of_nonneg (by rw [uIcc_of_le h] at ht; exact ht.1))]; /-> ⊢ ∫ (x : ℝ) in 0..b, x = sgq b / 2 -/ simp [sgq,abs_of_nonneg h,sq]
    --> h : b ≤ 0
    · rw [intervalIntegral.integral_congr (g:=fun t=> -t) (fun t ht=>abs_of_nonpos (by rw [uIcc_of_ge h] at ht; exact ht.2)),intervalIntegral.integral_neg]; /-> ⊢ -∫ (x : ℝ) in 0..b, x = sgq b / 2 -/ simp [sgq,abs_of_nonpos h,sq,neg_div]
  rw [←intervalIntegral.integral_interval_sub_left (a:=0) (by ii) (by ii),this,this]; /-> ⊢ sgq b / 2 - sgq a / 2 = (sgq b - sgq a) / 2 -/ ring
def cl (a t:ℝ) := (|t+a|-|t-a|)/(2*a)
@[fun_prop] lemma clc (a) : Continuous (cl a) := by unfold cl; /-> ⊢ Continuous fun t => (|t + a| - |t - a|) / (2 * a) -/ fun_prop
lemma cli (a p q:ℝ) : ∫ t in p..q,cl a t=((sgq (q+a)-sgq (q-a))-(sgq (p+a)-sgq (p-a)))/(4*a) := by
  unfold cl; rw [intervalIntegral.integral_div,intervalIntegral.integral_sub (by ii) (by ii),intervalIntegral.integral_comp_add_right (|·|),intervalIntegral.integral_comp_sub_right (|·|),iabs,iabs]; /-> ⊢ ((sgq (q + a) - sgq (p + a)) / 2 - (sgq (q - a) - sgq (p - a)) / 2) / (2 * a) = … -/ ring
lemma QQi (a b d) : QQ a b d=(∫ t in -b..b,cl a (d+t))/(2*b) := by
  rw [intervalIntegral.integral_comp_add_left,cli,QQ,←sub_eq_add_neg]; /-> ⊢ (sgq (d + b + a) - sgq (d + b - a) - sgq (d - b + a) + sgq (d - b - a)) / (8 * a * b) = (sgq (d + b + a) - sgq (d + b - a) - (sgq (d - b + a) - sgq (d - b - a))) / (4 * a) / (2 * b) -/ ring
section
variable {a b:ℝ} (ha:0<a) (hb:0<b)
include ha hb
lemma QQm : Monotone (QQ a b) := by
  intro d e h; rw [QQi,QQi]; apply div_le_div_of_nonneg_right _ (by positivity)
  --> d e : ℝ;  h : d ≤ e  ⊢ ∫ (t : ℝ) in -b..b, cl a (d + t) ≤ ∫ (t : ℝ) in -b..b, cl a (e + t)
  apply intervalIntegral.integral_mono_on (by linarith) (by ii) (by ii); intro t _
  --> t : ℝ;  a✝ : t ∈ Icc (-b) b  ⊢ cl a (d + t) ≤ cl a (e + t)
  apply div_le_div_of_nonneg_right _ (by positivity); /-> ⊢ |d + t + a| - |d + t - a| ≤ |e + t + a| - |e + t - a| -/ grind
lemma QQ1 (d) : QQ a b d≤1 := by
  rw [QQi,div_le_one (by positivity)]
  --> ⊢ ∫ (t : ℝ) in -b..b, cl a (d + t) ≤ 2 * b
  refine (intervalIntegral.integral_mono_on (g:=fun _=>1) (by linarith) (by ii) (by ii) fun t _=>?_).trans (by simp; /-> ⊢ b + b ≤ 2 * b -/ linarith)
  --> t : ℝ;  x✝ : t ∈ Icc (-b) b  ⊢ cl a (d + t) ≤ 1
  rw [cl,div_le_one (by positivity)]; /-> ⊢ |d + t + a| - |d + t - a| ≤ 2 * a -/ grind
lemma KSQ {d:Space} (h:d≠0) : KS a b d=QQ a b ‖d‖/‖d‖ := by
  rw [KS,shellF d (norm_pos_iff.2 h) hb (fun t=>1/max t a) (by fun_prop),intervalIntegral.integral_congr (g:=cl a),cli,QQ]
  --> ⊢ (sgq (‖d‖ + b + a) - sgq (‖d‖ + b - a) - (sgq (|‖d‖ - b| + a) - sgq (|‖d‖ - b| - a))) / (4 * a) / (2 * ‖d‖ * b) = (sgq (‖d‖ + b + a) - sgq (‖d‖ + b - a) - sgq (‖d‖ - b + a) + sgq (‖d‖ - b - a)) / (8 * a * b) / ‖d‖
  · have (t:ℝ) : sgq (|t|+a)-sgq (|t|-a)=sgq (t+a)-sgq (t-a) := by
      rcases abs_choice t with h|h <;> rw [h]
      --> h : |t| = -t  ⊢ sgq (-t + a) - sgq (-t - a) = sgq (t + a) - sgq (t - a)
      rw [show -t+a= -(t-a) by ring,show -t-a= -(t+a) by ring]; simp only [sgq,abs_neg]; /-> ⊢ -(t - a) * |t - a| - -(t + a) * |t + a| = (t + a) * |t + a| - (t - a) * |t - a| -/ ring
    rw [this]; /-> ⊢ (… - (sgq (‖d‖ - b + a) - sgq (‖d‖ - b - a))) / (4 * a) / (2 * ‖d‖ * b) = … -/ ring
  --> ⊢ EqOn (fun d => d * (1 / max d a)) (cl a) (uIcc |‖d‖ - b| (‖d‖ + b))
  · intro t ht
    --> t : ℝ;  ht : t ∈ uIcc |‖d‖ - b| (‖d‖ + b)  ⊢ (fun d => d * (1 / max d a)) t = cl a t
    have : 0≤t := le_trans (by positivity) ht.1
    dsimp only; rw [cl,abs_of_nonneg (by positivity)]
    --> ⊢ t * (1 / max t a) = (t + a - |t - a|) / (2 * a)
    rcases le_total t a with h|h
    --> h : t ≤ a
    · rw [max_eq_right h,abs_of_nonpos (by linarith)]; field_simp; /-> ⊢ t * 2 = t + a - -(t - a) -/ ring
    --> h : a ≤ t
    · have : 0<t := by linarith
      rw [max_eq_left h,abs_of_nonneg (by linarith)]; field_simp; /-> ⊢ a * 2 = t + a - (t - a) -/ ring
end
def GG (p:Space) (q:ℝ×Space) := ENNReal.ofReal (Real.exp (-‖q.1 • p-q.2‖^2))
lemma gau : ∃ C>0, ∀ p q:Space, ‖p-q‖≠0 → ∫⁻ z,GG p z*GG q z=ENNReal.ofReal (C*(1/‖p-q‖)) := by
  have c : 0<∫ z:Space,Real.exp (-2*‖z‖^2) := by rw [GaussianFourier.integral_rexp_neg_mul_sq_norm two_pos]; /-> ⊢ 0 < (Real.pi / 2) ^ (↑(Module.finrank ℝ Space) / 2) -/ positivity
  have i := Integrable.of_integral_ne_zero c.ne'
  --> i : Integrable (fun a => Real.exp (-2 * ‖a‖ ^ 2)) volume
  refine ⟨√(2*Real.pi)*∫ z:Space,Real.exp (-2*‖z‖^2),by positivity,fun p q h=>?_⟩
  --> p q : Space;  h : ‖p - q‖ ≠ 0
  --> ⊢ ∫⁻ (z : ℝ × Space), GG p z * GG q z = ENNReal.ofReal ((√(2 * Real.pi) * ∫ (z : Space), Real.exp (-2 * ‖z‖ ^ 2)) * (1 / ‖p - q‖))
  have e (t:ℝ) (z) : GG p (t,z)*GG q (t,z)=ENNReal.ofReal (Real.exp (-(‖p-q‖^2/2)*t^2))*ENNReal.ofReal (Real.exp (-2*‖z-(t/2) • (p+q)‖^2)) := by
    simp only [GG,←ENNReal.ofReal_mul (Real.exp_pos _).le,←Real.exp_add]; congr 2; simp [n3]; ring
  rw [Measure.volume_eq_prod,lintegral_prod _ (by unfold GG; /-> ⊢ AEMeasurable (fun z => ENNReal.ofReal (Real.exp (-‖z.1 • p - z.2‖ ^ 2)) * ENNReal.ofReal (Real.exp (-‖z.1 • q - z.2‖ ^ 2))) (volume.prod volume) -/ fun_prop)]
  --> ⊢ ∫⁻ (x : ℝ) (y : Space), GG p (x, y) * GG q (x, y) = …
  simp only [e,lintegral_const_mul' _ _ ENNReal.ofReal_ne_top,lintegral_sub_right_eq_self (fun z:Space=>ENNReal.ofReal (Real.exp (-2*‖z‖^2)))]
  --> ⊢ ∫⁻ (x : ℝ), ENNReal.ofReal (Real.exp (-(‖p - q‖ ^ 2 / 2) * x ^ 2)) * ∫⁻ (x : Space), ENNReal.ofReal (Real.exp (-2 * ‖x‖ ^ 2)) ∂volume = …
  rw [lintegral_mul_const _ (by fun_prop),←ofReal_integral_eq_lintegral_ofReal i (.of_forall fun _=>(Real.exp_pos _).le),←ofReal_integral_eq_lintegral_ofReal (integrable_exp_neg_mul_sq (by positivity)) (.of_forall fun _=>(Real.exp_pos _).le),integral_gaussian,←ENNReal.ofReal_mul (by positivity),show Real.pi/(‖p-q‖^2/2)=2*Real.pi/‖p-q‖^2 by field_simp,Real.sqrt_div (by positivity),Real.sqrt_sq (norm_nonneg _)]
  --> ⊢ ENNReal.ofReal (√(2 * Real.pi) / ‖p - q‖ * ∫ (x : Space), Real.exp (-2 * ‖x‖ ^ 2)) = …
  congr 1; /-> ⊢ √(2 * Real.pi) / ‖p - q‖ * … = … * (1 / ‖p - q‖) -/ ring
abbrev HH := Lp ℝ 2 (volume:Measure (ℝ×Space))
lemma feat : ∃ Φ:Space→ℝ→HH, ∀ x y a b,0<a→0<b→inner ℝ (Φ x a) (Φ y b)=KS a b (x-y) := by
  obtain ⟨C,hC,g⟩ := gau
  --> C : ℝ;  hC : C > 0
  --> g : ∀ (p q : Space), ‖p - q‖ ≠ 0 → ∫⁻ (z : ℝ × Space), GG p z * GG q z = ENNReal.ofReal (C * (1 / ‖p - q‖))
  let F (x:Space) (a:ℝ) (z) := ∫⁻ w,GG (x+a • w.1) z ∂ν
  have m (x a) : Measurable (F x a) := Measurable.lintegral_prod_right (by unfold GG Function.uncurry; /-> x : Space;  a : ℝ  ⊢ Measurable fun a_1 => (fun z w => ENNReal.ofReal (Real.exp (-‖z.1 • (x + a • ↑w) - z.2‖ ^ 2))) a_1.1 a_1.2 -/ fun_prop)
  have k (x y a b) (ha:0<a) : ∫⁻ z,F y b z*F x a z=ENNReal.ofReal (C*KS a b (x-y)) := by
    have e (z) : F y b z*F x a z=∫⁻ w,GG (y+b • w.1) z*F x a z ∂ν := (lintegral_mul_const _ (by unfold GG; fun_prop)).symm
    simp only [e]
    --> ⊢ ∫⁻ (z : ℝ × Space), ∫⁻ (w : ↑Sp), GG (y + b • ↑w) z * F x a z ∂ν = ENNReal.ofReal (C * KS a b (x - y))
    rw [lintegral_lintegral_swap (by have := m x a; generalize F x a=f at this; unfold GG Function.uncurry; fun_prop),KS,←integral_const_mul,ofReal_integral_eq_lintegral_ofReal ((KSi ha _ _).const_mul _) (.of_forall fun _=>by positivity)]
    --> ⊢ ∫⁻ (y_1 : ↑Sp), ∫⁻ (x_1 : ℝ × Space), GG (y + b • ↑y_1) x_1 * F x a x_1 ∂ν = ∫⁻ (x_1 : ↑Sp), ENNReal.ofReal (C * (1 / max ‖x - y - b • ↑x_1‖ a)) ∂ν
    congr 1; funext w
    --> w : ↑Sp
    --> ⊢ ∫⁻ (x_1 : ℝ × Space), GG (y + b • ↑w) x_1 * F x a x_1 = ENNReal.ofReal (C * (1 / max ‖x - y - b • ↑w‖ a))
    have e (z) : GG (y+b • w.1) z*F x a z=∫⁻ v,GG (y+b • w.1) z*GG (x+a • v.1) z ∂ν := (lintegral_const_mul _ (by unfold GG; fun_prop)).symm
    simp only [e]
    --> ⊢ ∫⁻ (x_1 : ℝ × Space), ∫⁻ (v : ↑Sp), GG (y + b • ↑w) x_1 * GG (x + a • ↑v) x_1 ∂ν = …
    have n := newton (y+b • w.1-x) ha
    --> n : ∫ (w_1 : ↑Sp), 1 / ‖y + b • ↑w - x - a • ↑w_1‖ ∂ν = 1 / max ‖y + b • ↑w - x‖ a
    rw [lintegral_lintegral_swap (by unfold GG Function.uncurry; fun_prop),sub_sub,norm_sub_rev,←n,←integral_const_mul,ofReal_integral_eq_lintegral_ofReal ((Integrable.of_integral_ne_zero (by rw [n]; positivity)).const_mul _) (.of_forall fun _=>by positivity)]
    --> ⊢ ∫⁻ (y_1 : ↑Sp), ∫⁻ (x_1 : ℝ × Space), GG (y + b • ↑w) x_1 * GG (x + a • ↑y_1) x_1 ∂ν = ∫⁻ (x_1 : ↑Sp), ENNReal.ofReal (C * (1 / ‖y + b • ↑w - x - a • ↑x_1‖)) ∂ν
    apply lintegral_congr_ae
    --> ⊢ (fun a_1 => ∫⁻ (x_1 : ℝ × Space), GG (y + b • ↑w) x_1 * GG (x + a • ↑a_1) x_1) =ᵐ[ν] fun a_1 => ENNReal.ofReal (C * (1 / ‖y + b • ↑w - x - a • ↑a_1‖))
    filter_upwards [shne (y+b • w.1-x) ha] with v h
    --> v : ↑Sp;  h : ‖y + b • ↑w - x - a • ↑v‖ ≠ 0
    --> ⊢ ∫⁻ (x_1 : ℝ × Space), GG (y + b • ↑w) x_1 * GG (x + a • ↑v) x_1 = ENNReal.ofReal (C * (1 / ‖y + b • ↑w - x - a • ↑v‖))
    rw [sub_sub] at h ⊢; /-> h : ‖y + b • ↑w - (x + a • ↑v)‖ ≠ 0  ⊢ … = ENNReal.ofReal (C * (1 / ‖y + b • ↑w - (x + a • ↑v)‖)) -/ exact g _ _ h
  have L (x a) (h:0<a) : MemLp (fun z=>(F x a z).toReal) 2 := (memLp_two_iff_integrable_sq (m x a).ennreal_toReal.aestronglyMeasurable).2 (by
    --> x : Space;  a : ℝ;  h : 0 < a  ⊢ Integrable (fun x_1 => (F x a x_1).toReal ^ 2) volume
    simpa [sq] using integrable_toReal_of_lintegral_ne_top (f:=fun z=>F x a z*F x a z) ((m x a).mul (m x a)).aemeasurable ((k x x a a h).trans_ne ENNReal.ofReal_ne_top))
  refine ⟨fun x a=>if h:0<a then (√C)⁻¹ • (L x a h).toLp _ else 0,fun x y a b ha hb=>?_⟩
  --> x y : Space;  a b : ℝ;  ha : 0 < a;  hb : 0 < b
  --> ⊢ inner ℝ ((fun x a => if h : 0 < a then (√C)⁻¹ • MemLp.toLp (fun z => (F x a z).toReal) ⋯ else 0) x a) ((fun x a => if h : 0 < a then (√C)⁻¹ • MemLp.toLp (fun z => (F x a z).toReal) ⋯ else 0) y b) = KS a b (x - y)
  rw [real_inner_comm]
  --> ⊢ inner ℝ … ((fun x a => if h : 0 < a then (√C)⁻¹ • MemLp.toLp (fun z => (F x a z).toReal) ⋯ else 0) x a) = KS a b (x - y)
  simp only [ha,hb,dif_pos,real_inner_smul_left,inner_smul_right,l2i,←ENNReal.toReal_mul]
  --> ⊢ (√C)⁻¹ * ((√C)⁻¹ * ∫ (x_1 : ℝ × Space), (F y b x_1 * F x a x_1).toReal) = KS a b (x - y)
  rw [integral_toReal (f:=fun z=>F y b z*F x a z) ((m y b).mul (m x a)).aemeasurable (ae_lt_top ((m y b).mul (m x a)) ((k x y a b ha).trans_ne ENNReal.ofReal_ne_top)),k _ _ _ _ ha,ENNReal.toReal_ofReal (by unfold KS; /-> ⊢ 0 ≤ C * ∫ (w : ↑Sp), 1 / max ‖x - y - b • ↑w‖ a ∂ν -/ positivity)]
  --> ⊢ (√C)⁻¹ * ((√C)⁻¹ * (C * KS a b (x - y))) = KS a b (x - y)
  field_simp; rw [Real.sq_sqrt hC.le]; try ring
structure F1 : Prop where
  w : ∀ j<24,0≤wt j
  w1 : ∑ j∈Finset.range 24,wt j=1
  s : ∀ k<180,0≤ sc k ∧ 0<sb k
  s1 : ∑ k∈Finset.range 180,sc k=18
  r : ∀ c<4001,∀ j<24,0<ra c j
def vc (c:ℕ) (x:Space) := -∑ A,ZZ c ‖x-nuc A‖/‖x-nuc A‖-slf c/2
lemma ons (F:F1) {N} (x:XX N) (c:Fin N→ℕ) (hc:∀ i,c i<4001) (d:∀ i j,i≠j→x i≠x j) (n:∀ i A,x i≠nuc A) : ∑ i,vc (c i) (x i)-13*sig/2 ≤ VV x := by
  obtain ⟨Φ,h⟩ := feat
  --> Φ : Space → ℝ → ↥HH
  --> h : ∀ (x y : Space) (a b : ℝ), 0 < a → 0 < b → inner ℝ (Φ x a) (Φ y b) = KS a b (x - y)
  let M (n:ℕ) (w r:ℕ→ℝ) (x) := ∑ j∈Finset.range n,w j • Φ x (r j)
  have I (n w r x m v s y) (a:∀ j<n,0<r j) (b:∀ j < m,0<s j) : inner ℝ (M n w r x) (M m v s y)=∑ j∈Finset.range n,∑ k∈Finset.range m,w j*v k*KS (r j) (s k) (x-y) := by
    simp only [M]; rw [sum_inner]; simp only [inner_sum]; refine Finset.sum_congr rfl fun j hj=>Finset.sum_congr rfl fun k hk=>?_
    --> j : ℕ;  hj : j ∈ Finset.range n;  k : ℕ;  hk : k ∈ Finset.range m
    --> ⊢ inner ℝ (w j • Φ x (r j)) (v k • Φ y (s k)) = w j * v k * KS (r j) (s k) (x - y)
    rw [real_inner_smul_left,inner_smul_right,h _ _ _ _ (a j (by simpa using hj)) (b k (by simpa using hk))]; /-> ⊢ w j * (v k * KS (r j) (s k) (x - y)) = w j * v k * KS (r j) (s k) (x - y) -/ ring
  have S (N n:ℕ) (x:XX N) (w:ℕ→ℝ) (r:Fin N→ℕ→ℝ) (a:∀ i,∀ j<n,0<r i j) (b:∀ j<n,0≤w j) (d:∀ i j,i≠j→x i≠x j) :
      inner ℝ (∑ i,M n w (r i) (x i)) (∑ i,M n w (r i) (x i)) ≤ (∑ j∈Finset.range n,w j)^2*(∑ i,∑ j,1/‖x i-x j‖)+∑ i,∑ j∈Finset.range n,∑ k∈Finset.range n,w j*w k*(1/max (r i j) (r i k)) := by
    rw [sum_inner,Finset.mul_sum,←Finset.sum_add_distrib]; refine Finset.sum_le_sum fun i hi=>?_
    --> i : Fin N;  hi : i ∈ Finset.univ
    --> ⊢ inner ℝ (M n w (r i) (x i)) (∑ i, M n w (r i) (x i)) ≤ (∑ j ∈ Finset.range n, w j) ^ 2 * ∑ j, 1 / ‖x i - x j‖ + …
    rw [inner_sum,←Finset.sum_erase_add _ _ hi,←Finset.sum_erase_add _ _ hi]
    --> ⊢ ∑ x_1 ∈ Finset.univ.erase i, inner ℝ (M n w (r i) (x i)) (M n w (r x_1) (x x_1)) + inner ℝ (M n w (r i) (x i)) (M n w (r i) (x i)) ≤ (∑ j ∈ Finset.range n, w j) ^ 2 * (∑ x_1 ∈ Finset.univ.erase i, 1 / ‖x i - x x_1‖ + 1 / ‖x i - x i‖) + …
    simp only [I _ _ _ _ _ _ _ _ (a _) (a _),sub_self,norm_zero,div_zero,add_zero]
    --> ⊢ ∑ x_1 ∈ Finset.univ.erase i, ∑ j ∈ Finset.range n, ∑ k ∈ Finset.range n, w j * w k * KS (r i j) (r x_1 k) (x i - x x_1) + ∑ x ∈ Finset.range n, ∑ x_1 ∈ Finset.range n, w x * w x_1 * KS (r i x) (r i x_1) 0 ≤ (∑ j ∈ Finset.range n, w j) ^ 2 * … + …
    apply add_le_add
    --> ⊢ ∑ x_1 ∈ Finset.univ.erase i, ∑ j ∈ Finset.range n, ∑ k ∈ Finset.range n, w j * w k * KS (r i j) (r x_1 k) (x i - x x_1) ≤ (∑ j ∈ Finset.range n, w j) ^ 2 * ∑ x_1 ∈ Finset.univ.erase i, 1 / ‖x i - x x_1‖
    · rw [Finset.mul_sum]; refine Finset.sum_le_sum fun l hl=>?_
      --> l : Fin N;  hl : l ∈ Finset.univ.erase i
      --> ⊢ ∑ j ∈ Finset.range n, ∑ k ∈ Finset.range n, w j * w k * KS (r i j) (r l k) (x i - x l) ≤ (∑ j ∈ Finset.range n, w j) ^ 2 * (1 / ‖x i - x l‖)
      rw [sq,Finset.sum_mul_sum]; simp only [Finset.sum_mul]
      --> ⊢ … ≤ ∑ x_1 ∈ Finset.range n, ∑ i_1 ∈ Finset.range n, w x_1 * w i_1 * (1 / ‖x i - x l‖)
      refine Finset.sum_le_sum fun j hj=>Finset.sum_le_sum fun k hk=>?_
      --> j : ℕ;  hj : j ∈ Finset.range n;  k : ℕ;  hk : k ∈ Finset.range n
      --> ⊢ w j * w k * KS (r i j) (r l k) (x i - x l) ≤ w j * w k * (1 / ‖x i - x l‖)
      rw [Finset.mem_range] at hj hk
      --> hj : j < n;  hk : k < n
      rw [KSQ (a _ _ hj) (a _ _ hk) (sub_ne_zero.2 (d _ _ (Finset.ne_of_mem_erase hl).symm))]
      --> ⊢ w j * w k * (QQ (r i j) (r l k) ‖x i - x l‖ / ‖x i - x l‖) ≤ w j * w k * (1 / ‖x i - x l‖)
      have := b j hj; have := b k hk; gcongr; /-> this✝ : 0 ≤ w j;  this : 0 ≤ w k  ⊢ QQ (r i j) (r l k) ‖x i - x l‖ ≤ 1 -/ exact QQ1 (a _ _ hj) (a _ _ hk) _
    --> ⊢ ∑ x ∈ Finset.range n, ∑ x_1 ∈ Finset.range n, w x * w x_1 * KS (r i x) (r i x_1) 0 ≤ ∑ j ∈ Finset.range n, ∑ k ∈ Finset.range n, w j * w k * (1 / max (r i j) (r i k))
    · refine Finset.sum_le_sum fun j hj=>Finset.sum_le_sum fun k hk=>?_
      --> j : ℕ;  hj : j ∈ Finset.range n;  k : ℕ;  hk : k ∈ Finset.range n
      --> ⊢ w j * w k * KS (r i j) (r i k) 0 ≤ w j * w k * (1 / max (r i j) (r i k))
      rw [KS0 _ (a _ _ (by simpa using hk))]
  have a := S N 24 x wt (fun i=>ra (c i)) (fun i=>F.r _ (hc i)) F.w d
  --> a : inner ℝ (∑ i, M 24 wt (ra (c i)) (x i)) (∑ i, M 24 wt (ra (c i)) (x i)) ≤ (∑ j ∈ Finset.range 24, wt j) ^ 2 * ∑ i, ∑ j, 1 / ‖x i - x j‖ + ∑ i, ∑ j ∈ Finset.range 24, ∑ k ∈ Finset.range 24, wt j * wt k * (1 / max (ra (c i) j) (ra (c i) k))
  have b := S 13 180 nuc sc (fun _=>sb) (fun _ j h=>(F.s j h).2) (fun j h=>(F.s j h).1) (fun i j h e=>by have := nucd i j h; /-> i j : Fin 13;  h : i ≠ j;  e : nuc i = nuc j;  this : 7.1 ≤ ‖nuc i - nuc j‖  ⊢ False -/ norm_num [e] at this)
  --> b : inner ℝ (∑ i, M 180 sc sb (nuc i)) (∑ i, M 180 sc sb (nuc i)) ≤ (∑ j ∈ Finset.range 180, sc j) ^ 2 * ∑ i, ∑ j, 1 / ‖nuc i - nuc j‖ + ∑ i, ∑ j ∈ Finset.range 180, ∑ k ∈ Finset.range 180, sc j * sc k * (1 / max (sb j) (sb k))
  have e (i A) : inner ℝ (M 24 wt (ra (c i)) (x i)) (M 180 sc sb (nuc A))=18*(1/‖x i-nuc A‖)-ZZ (c i) ‖x i-nuc A‖/‖x i-nuc A‖ := by
    rw [I _ _ _ _ _ _ _ _ (F.r _ (hc i)) (fun j h=>(F.s j h).2),ZZ,mul_one_div,←sub_div,sub_sub_cancel]; simp only [Finset.sum_div]
    --> ⊢ ∑ j ∈ Finset.range 24, ∑ k ∈ Finset.range 180, wt j * sc k * KS (ra (c i) j) (sb k) (x i - nuc A) = ∑ x_1 ∈ Finset.range 24, ∑ i_1 ∈ Finset.range 180, wt x_1 * sc i_1 * QQ (ra (c i) x_1) (sb i_1) ‖x i - nuc A‖ / ‖x i - nuc A‖
    refine Finset.sum_congr rfl fun j hj=>Finset.sum_congr rfl fun k hk=>?_
    --> j : ℕ;  hj : j ∈ Finset.range 24;  k : ℕ;  hk : k ∈ Finset.range 180
    --> ⊢ … = wt j * sc k * QQ (ra (c i) j) (sb k) ‖x i - nuc A‖ / ‖x i - nuc A‖
    rw [Finset.mem_range] at hj hk
    --> hj : j < 24;  hk : k < 180
    rw [KSQ (F.r _ (hc i) _ hj) (F.s _ hk).2 (sub_ne_zero.2 (n i A))]; /-> ⊢ wt j * sc k * (… / ‖x i - nuc A‖) = wt j * sc k * QQ (ra (c i) j) (sb k) ‖x i - nuc A‖ / ‖x i - nuc A‖ -/ ring
  have p := real_inner_self_nonneg (x:=∑ i,M 24 wt (ra (c i)) (x i)-∑ A,M 180 sc sb (nuc A))
  --> p : 0 ≤ inner ℝ (∑ i, M 24 wt (ra (c i)) (x i) - ∑ A, M 180 sc sb (nuc A)) (∑ i, M 24 wt (ra (c i)) (x i) - ∑ A, M 180 sc sb (nuc A))
  rw [real_inner_sub_sub_self] at p
  --> p : 0 ≤ inner ℝ (∑ i, M 24 wt (ra (c i)) (x i)) (∑ i, M 24 wt (ra (c i)) (x i)) - 2 * inner ℝ (∑ i, M 24 wt (ra (c i)) (x i)) (∑ A, M 180 sc sb (nuc A)) + inner ℝ (∑ A, M 180 sc sb (nuc A)) (∑ A, M 180 sc sb (nuc A))
  have q := sum_inner (𝕜:=ℝ) Finset.univ (fun i=>M 24 wt (ra (c i)) (x i)) (∑ A,M 180 sc sb (nuc A))
  --> q : inner ℝ (∑ i, M 24 wt (ra (c i)) (x i)) (∑ A, M 180 sc sb (nuc A)) = ∑ i, inner ℝ (M 24 wt (ra (c i)) (x i)) (∑ A, M 180 sc sb (nuc A))
  conv_rhs at q => simp only [inner_sum,e,Finset.sum_sub_distrib,←Finset.mul_sum]
  --> q : … = 18 * ∑ i, ∑ i_1, 1 / ‖x i - nuc i_1‖ - ∑ x_1, ∑ x_2, ZZ (c x_1) ‖x x_1 - nuc x_2‖ / ‖x x_1 - nuc x_2‖
  rw [F.w1] at a; rw [F.s1,←sig] at b
  --> a : … ≤ 1 ^ 2 * ∑ i, ∑ j, 1 / ‖x i - x j‖ + …
  --> b : … ≤ 18 ^ 2 * ∑ i, ∑ j, 1 / ‖nuc i - nuc j‖ + ∑ i, sig
  simp only [←slf.eq_1] at a
  --> a : … ≤ 1 ^ 2 * ∑ i, ∑ j, 1 / ‖x i - x j‖ + ∑ x, slf (c x)
  simp only [Finset.sum_const,Finset.card_univ,Fintype.card_fin,nsmul_eq_mul,Nat.cast_ofNat] at b
  --> b : … ≤ … + 13 * sig
  simp only [VV,NR,vc,Finset.sum_sub_distrib,Finset.sum_neg_distrib,←Finset.sum_div]; /-> ⊢ -∑ x_1, ∑ A, ZZ (c x_1) ‖x x_1 - nuc A‖ / ‖x x_1 - nuc A‖ - (∑ i, slf (c i)) / 2 - 13 * sig / 2 ≤ (∑ i, ∑ j, 1 / ‖x i - x j‖) / 2 - 18 * ∑ i, ∑ A, 1 / ‖x i - nuc A‖ + 162 * ∑ A, ∑ B, 1 / ‖nuc A - nuc B‖ -/ linarith
lemma ZZa (F:F1) {c} (h:c<4001) : Antitone (ZZ c) := by
  intro d e l; apply sub_le_sub_left
  --> d e : ℝ;  l : d ≤ e
  --> ⊢ ∑ j ∈ Finset.range 24, ∑ k ∈ Finset.range 180, wt j * sc k * QQ (ra c j) (sb k) d ≤ ∑ j ∈ Finset.range 24, ∑ k ∈ Finset.range 180, wt j * sc k * QQ (ra c j) (sb k) e
  refine Finset.sum_le_sum fun j hj=>Finset.sum_le_sum fun k hk=>?_
  --> j : ℕ;  hj : j ∈ Finset.range 24;  k : ℕ;  hk : k ∈ Finset.range 180
  --> ⊢ wt j * sc k * QQ (ra c j) (sb k) d ≤ wt j * sc k * QQ (ra c j) (sb k) e
  rw [Finset.mem_range] at hj hk
  --> hj : j < 24;  hk : k < 180
  exact mul_le_mul_of_nonneg_left (QQm (F.r _ h _ hj) (F.s _ hk).2 l) (mul_nonneg (F.w _ hj) (F.s _ hk).1)
lemma ZZp (F:F1) {c} (h:c<4001) (d) : 0≤ZZ c d := by
  rw [ZZ,sub_nonneg,show (18:ℝ)=(∑ j∈Finset.range 24,wt j)*∑ k∈Finset.range 180,sc k by rw [F.w1,F.s1,one_mul],Finset.sum_mul_sum]
  --> ⊢ ∑ j ∈ Finset.range 24, ∑ k ∈ Finset.range 180, wt j * sc k * QQ (ra c j) (sb k) d ≤ ∑ i ∈ Finset.range 24, ∑ j ∈ Finset.range 180, wt i * sc j
  refine Finset.sum_le_sum fun j hj=>Finset.sum_le_sum fun k hk=>?_
  --> j : ℕ;  hj : j ∈ Finset.range 24;  k : ℕ;  hk : k ∈ Finset.range 180
  --> ⊢ wt j * sc k * QQ (ra c j) (sb k) d ≤ wt j * sc k
  rw [Finset.mem_range] at hj hk
  --> hj : j < 24;  hk : k < 180
  exact mul_le_of_le_one_right (mul_nonneg (F.w _ hj) (F.s _ hk).1) (QQ1 (F.r _ h _ hj) (F.s _ hk).2 _)
lemma ZZd (F:F1) {c} (h:c<4001) {d e:ℝ} (p:0<d) (l:d≤e) : ZZ c e/e≤ZZ c d/d := div_le_div₀ (ZZp F h _) (ZZa F h l) p l
lemma ZZ0 (c) : ZZ c 0=18 := by
  have (a b:ℝ) : QQ a b 0=0 := by
    rw [QQ,show 0-b+a= -(0+b-a) by ring,show 0-b-a= -(0+b+a) by ring]; simp only [sgq,abs_neg]; /-> ⊢ ((0 + b + a) * |0 + b + a| - (0 + b - a) * |0 + b - a| - -(0 + b - a) * |0 + b - a| + -(0 + b + a) * |0 + b + a|) / (8 * a * b) = 0 -/ ring
  simp [ZZ,this]
def zc (c:ℕ) (r:ℝ) := -ZZ c r+r*(-12*(ZZ c (max (7.1-r) 3.55)/max (7.1-r) 3.55)-slf c/2-mu)

@[fun_prop] lemma ZZc (c) : Continuous (ZZ c) := by unfold ZZ QQ sgq; /-> ⊢ Continuous fun d => 18 - ∑ j ∈ Finset.range 24, ∑ k ∈ Finset.range 180, wt j * sc k * (((d + sb k + ra c j) * |d + sb k + ra c j| - (d + sb k - ra c j) * |d + sb k - ra c j| - (d - sb k + ra c j) * |d - sb k + ra c j| + (d - sb k - ra c j) * |d - sb k - ra c j|) / (8 * ra c j * sb k)) -/ fun_prop
lemma zex (n:ℕ) : ∃ f:ℝ→ℝ,Continuous f ∧ (∀ c<n+1,∀ r,zc c r≤f r) ∧ ∀ r,∃ c<n+1,f r=zc c r := by
  have ne : (Finset.range (n+1)).Nonempty := by simp
  refine ⟨fun r=>Finset.sup' _ ne (zc · r),?_,fun c h r=>Finset.le_sup' (zc · r) (Finset.mem_range.2 h),fun r=>by simpa only [Finset.mem_range] using Finset.exists_mem_eq_sup' ne (zc · r)⟩
  --> ⊢ Continuous fun r => (Finset.range (n + 1)).sup' ne fun x => zc x r
  apply Continuous.finset_sup'_apply; intro c _; unfold zc; /-> c : ℕ;  a✝ : c ∈ Finset.range (n + 1)  ⊢ Continuous fun r => -ZZ c r + r * (-12 * (ZZ c (max (7.1 - r) 3.55) / max (7.1 - r) 3.55) - slf c / 2 - mu) -/ fun_prop (disch:=intros; /-> x✝ : ℝ  ⊢ max (7.1 - x✝) 3.55 ≠ 0 -/ positivity)
def zf := (zex 4000).choose
@[fun_prop] lemma zfc : Continuous zf := (zex 4000).choose_spec.1
lemma zfl {c} (h:c<4001) (r) : zc c r≤zf r := (zex 4000).choose_spec.2.1 c h r
lemma rrp (i) : 0<rr i := by unfold rr; /-> ⊢ 0 < 3.5499 * Real.exp (9 * (↑i / ↑nn - 1)) -/ positivity
lemma rrm : StrictMono rr := by intro i j h; unfold rr nn; /-> i j : ℕ;  h : i < j  ⊢ 3.5499 * Real.exp (9 * (↑i / ↑400000 - 1)) < 3.5499 * Real.exp (9 * (↑j / ↑400000 - 1)) -/ gcongr
lemma rrn : rr nn=3.5499 := by norm_num [rr,nn]
def BB : Set Space := closedBall 0 (rr nn)
lemma BBm (x) : x∈BB ↔ ‖x‖≤rr nn := mem_closedBall_zero_iff
lemma far (x:Space) {A B} (h:B≠A) : 7.1-‖x-nuc A‖≤‖x-nuc B‖ := by
  have := nucd B A h; have t := dist_triangle_left (nuc B) (nuc A) x; simp only [dist_eq_norm] at t; /-> this : 7.1 ≤ ‖nuc B - nuc A‖;  t : ‖nuc B - nuc A‖ ≤ ‖x - nuc B‖ + ‖x - nuc A‖ -/ linarith
lemma bsum {x A} (h:x-nuc A∈BB) (f:Fin 13→Space→ℝ) : ∑ B,BB.indicator (f B) (x-nuc B)=f A (x-nuc A) := by
  rw [Fintype.sum_eq_single A,indicator_of_mem h]
  --> ⊢ ∀ (x_1 : Fin 13), x_1 ≠ A → BB.indicator (f x_1) (x - nuc x_1) = 0
  intro B n; apply indicator_of_notMem; have := far x n; rw [BBm,rrn] at *; /-> h : ‖x - nuc A‖ ≤ 3.5499;  B : Fin 13;  n : B ≠ A;  this : 7.1 - ‖x - nuc A‖ ≤ ‖x - nuc B‖  ⊢ ¬‖x - nuc B‖ ≤ 3.5499 -/ linarith
def UU : Space→ℝ := BB.indicator fun x=>zf ‖x‖/‖x‖
lemma pick (F:F1) (x:Space) (n:∀ A,x≠nuc A) : ∃ c<4001,mu+∑ A,UU (x-nuc A)≤vc c x ∨ (∑ A,UU (x-nuc A)=0 ∧ -13*(ZZ 4000 (rr nn)/rr nn)-slf 4000/2≤vc c x) := by
  by_cases! h:∃ A,x-nuc A∈BB
  --> h : ∃ A, x - nuc A ∈ BB
  · obtain ⟨A,h⟩ := h
    --> A : Fin 13;  h : x - nuc A ∈ BB
    obtain ⟨c,hc,e⟩ : ∃ c<4001,zf ‖x-nuc A‖=zc c ‖x-nuc A‖ := (zex 4000).choose_spec.2.2 _
    refine ⟨c,hc,.inl ?_⟩
    --> ⊢ mu + ∑ A, UU (x - nuc A) ≤ vc c x
    unfold UU; rw [bsum h,e,zc,vc,←Finset.sum_erase_add _ _ (Finset.mem_univ A)]; clear e
    --> ⊢ mu + (-ZZ c ‖x - nuc A‖ + ‖x - nuc A‖ * (-12 * (ZZ c (max (7.1 - ‖x - nuc A‖) 3.55) / max (7.1 - ‖x - nuc A‖) 3.55) - slf c / 2 - mu)) / ‖x - nuc A‖ ≤ -(∑ x_1 ∈ Finset.univ.erase A, ZZ c ‖x - nuc x_1‖ / ‖x - nuc x_1‖ + ZZ c ‖x - nuc A‖ / ‖x - nuc A‖) - slf c / 2
    rw [BBm,rrn] at h; rw [max_eq_left (by linarith),add_div,mul_div_cancel_left₀ _ (norm_ne_zero_iff.2 (sub_ne_zero.2 (n A))),neg_div]
    --> h : ‖x - nuc A‖ ≤ 3.5499
    --> ⊢ mu + (-(ZZ c ‖x - nuc A‖ / ‖x - nuc A‖) + (-12 * (ZZ c (7.1 - ‖x - nuc A‖) / (7.1 - ‖x - nuc A‖)) - slf c / 2 - mu)) ≤ …
    have := Finset.sum_le_sum (s:=Finset.univ.erase A) fun B hB=>ZZd F hc (by linarith) (far x (Finset.ne_of_mem_erase hB))
    --> this : ∑ i ∈ Finset.univ.erase A, ZZ c ‖x - nuc i‖ / ‖x - nuc i‖ ≤ ∑ i ∈ Finset.univ.erase A, ZZ c (7.1 - ‖x - nuc A‖) / (7.1 - ‖x - nuc A‖)
    rw [Finset.sum_const,show (Finset.univ.erase A).card=12 by simp,nsmul_eq_mul] at this; push_cast at this; /-> this : … ≤ 12 * (ZZ c (7.1 - ‖x - nuc A‖) / (7.1 - ‖x - nuc A‖)) -/ linarith
  --> h : ∀ (A : Fin 13), x - nuc A ∉ BB
  · refine ⟨4000,by norm_num,.inr ⟨by simp [UU,h],?_⟩⟩
    --> ⊢ -13 * (ZZ 4000 (rr nn) / rr nn) - slf 4000 / 2 ≤ vc 4000 x
    have := Finset.sum_le_sum (s:=Finset.univ) fun A _=>ZZd F (c:=4000) (by norm_num) (rrp nn) (not_le.1 (mt (BBm _).2 (h A))).le
    --> this : ∑ i, ZZ 4000 ‖x - nuc i‖ / ‖x - nuc i‖ ≤ ∑ i, ZZ 4000 (rr nn) / rr nn
    simp at this; unfold vc; /-> this : ∑ i, ZZ 4000 ‖x - nuc i‖ / ‖x - nuc i‖ ≤ 13 * (ZZ 4000 (rr nn) / rr nn)  ⊢ -13 * (ZZ 4000 (rr nn) / rr nn) - slf 4000 / 2 ≤ -∑ A, ZZ 4000 ‖x - nuc A‖ / ‖x - nuc A‖ - slf 4000 / 2 -/ linarith
lemma ZFe (F:F1) {c} (h:c<4001) {d:ℝ} (p:0<d) : ZF c d=ZZ c d := by
  unfold ZF ZZ
  --> ⊢ 18 - ∑ j ∈ Finset.range 24, ∑ k ∈ Finset.range 180, wt j * sc k * QF (ra c j) (sb k) d = 18 - ∑ j ∈ Finset.range 24, ∑ k ∈ Finset.range 180, wt j * sc k * QQ (ra c j) (sb k) d
  refine congrArg _ (Finset.sum_congr rfl fun j hj=>Finset.sum_congr rfl fun k hk=>congrArg _ ?_)
  --> j : ℕ;  hj : j ∈ Finset.range 24;  k : ℕ;  hk : k ∈ Finset.range 180
  --> ⊢ QF (ra c j) (sb k) d = QQ (ra c j) (sb k) d
  have ha := F.r _ h _ (Finset.mem_range.1 hj); have hb := (F.s _ (Finset.mem_range.1 hk)).2
  --> ha : 0 < ra c j;  hb : 0 < sb k
  generalize ra c j=a at *; generalize sb k=b at *
  --> a : ℝ;  ha : 0 < a;  b : ℝ;  hb : 0 < b  ⊢ QF a b d = QQ a b d
  unfold QF QQ sgq
  --> ⊢ (if a + d < b then d / b else if a + b < d then 1 else if b + d < a then d / a else 1 - (a + b - d) ^ 2 / (4 * a * b)) = ((d + b + a) * |d + b + a| - (d + b - a) * |d + b - a| - (d - b + a) * |d - b + a| + (d - b - a) * |d - b - a|) / (8 * a * b)
  have ab (t:ℝ) : |t|=if 0≤t then t else -t := by grind
  simp only [ab]; clear ab
  --> ⊢ … = (((((d + b + a) * if 0 ≤ d + b + a then d + b + a else -(d + b + a)) - (d + b - a) * if 0 ≤ d + b - a then d + b - a else -(d + b - a)) - (d - b + a) * if 0 ≤ d - b + a then d - b + a else -(d - b + a)) + (d - b - a) * if 0 ≤ d - b - a then d - b - a else -(d - b - a)) / (8 * a * b)
  split_ifs <;> first | (exfalso; linarith) | (field_simp; ring1) | (field_simp; nlinarith)
lemma wwl (F:F1) (l) {i} (h:i<nn) {r} (m:r∈Icc (rr i) (rr (i+1))) : ww l i≤r*zf r+l*(l+1)/2 := by
  have hc : i/10/10<4001 := by unfold nn at h; /-> h : i < 400000 -/ omega
  have p := rrp i; have r0 := p.trans_le m.1
  --> p : 0 < rr i;  r0 : 0 < r
  have lo : rr (10*(i/10))≤r := (rrm.monotone (by omega)).trans m.1
  have hi : r≤rr (10*(i/10)+10) := m.2.trans (rrm.monotone (by omega))
  have t : rr (10*(i/10)+10)≤rr nn := rrm.monotone (by unfold nn at *; /-> h : i < 400000  ⊢ 10 * (i / 10) + 10 ≤ 400000 -/ omega)
  rw [rrn] at t
  --> t : rr (10 * (i / 10) + 10) ≤ 3.5499
  have a := zfl hc r; rw [zc,max_eq_left (by linarith)] at a
  --> a : -ZZ (i / 10 / 10) r + r * (-12 * (ZZ (i / 10 / 10) (7.1 - r) / (7.1 - r)) - slf (i / 10 / 10) / 2 - mu) ≤ zf r
  have b := ZZa F hc lo
  --> b : ZZ (i / 10 / 10) r ≤ ZZ (i / 10 / 10) (rr (10 * (i / 10)))
  have c := ZZd F hc (by linarith) (sub_le_sub_left hi 7.1)
  --> c : ZZ (i / 10 / 10) (7.1 - r) / (7.1 - r) ≤ ZZ (i / 10 / 10) (7.1 - rr (10 * (i / 10) + 10)) / (7.1 - rr (10 * (i / 10) + 10))
  have d : -Zc (i/10)+r*Bc (i/10)≤zf r := by rw [Zc,Bc,ZFe F hc (rrp _),ZFe F hc (by linarith)]; /-> ⊢ -ZZ (i / 10 / 10) (rr (10 * (i / 10))) + r * (-12 * (ZZ (i / 10 / 10) (7.1 - rr (10 * (i / 10) + 10)) / (7.1 - rr (10 * (i / 10) + 10))) - slf (i / 10 / 10) / 2 - mu) ≤ zf r -/ nlinarith
  have e : 0≤Zc (i/10) := by rw [Zc,ZFe F hc (rrp _)]; /-> ⊢ 0 ≤ ZZ (i / 10 / 10) (rr (10 * (i / 10))) -/ exact ZZp F hc _
  have f : min (Bc (i/10)*rr i^2) (Bc (i/10)*rr (i+1)^2)≤Bc (i/10)*r^2 := by
    rcases le_total 0 (Bc (i/10)) with h|h
    --> h : 0 ≤ Bc (i / 10)
    · exact min_le_of_left_le (by gcongr; /-> ⊢ rr i ≤ r -/ exact m.1)
    --> h : Bc (i / 10) ≤ 0
    · exact min_le_of_right_le (mul_le_mul_of_nonpos_left (by gcongr; exact m.2) h)
  unfold ww; /-> ⊢ ↑l * (↑l + 1) / 2 - Zc (i / 10) * rr (i + 1) + min (Bc (i / 10) * rr i ^ 2) (Bc (i / 10) * rr (i + 1) ^ 2) ≤ r * zf r + ↑l * (↑l + 1) / 2 -/ nlinarith [mul_le_mul_of_nonneg_left d r0.le,mul_le_mul_of_nonneg_left m.2 e]
def gr (f:Space→ℝ) (x:Space) := ∑ k,pd k f x^2/2
end
section
open Set Metric Numerics Function
structure F2 : Prop where
  f : F1
  k : ∀ l<3,∀ i<nn,0≤ka l i
  o : mu≤ -13*(ZZ 4000 (rr nn)/rr nn)-slf 4000/2
  z : rr 0*|200+12*(ZZ 0 3.55/3.55)+slf 0/2+mu|≤2
  p : ∀ l<3,∀ i<nn,0<ric l (3*i) 0+ka l i ∧ 0<ric l (3*i+2) 0+ka l i
  e : ∀ l<3,0≤ric l (3*nn) 0
lemma ftl {f g k:ℝ→ℝ} {a b:ℝ} (h:a≤b) (d:∀ r,HasDerivAt f (g r) r) (c:Continuous k) (l:∀ r∈Icc a b,g r≤k r) : f b-f a≤∫ r in a..b,k r :=
  intervalIntegral.sub_le_integral_of_hasDeriv_right_of_le h (fun r _=>(d r).continuousAt.continuousWithinAt) (fun r _=>(d r).hasDerivWithinAt) c.integrableOn_Icc fun r h=>l r (Ioo_subset_Icc_self h)
lemma cell {u v W:ℝ→ℝ} (d:∀ r,HasDerivAt u (v r) r) (cu:Continuous u) (cv:Continuous v) (cW:Continuous W) {a h w U:ℝ} (a0:0≤a) (h0:0<h)
    (hU:∫ r in a..a+h,u r=h*U) (l:∀ r∈Icc a (a+h),w≤W r) (k:0≤(a^2-4*|w| *h^2)/h) :
    (a^2-4*|w| *h^2)/h*((u a-U)^2+(U-u (a+h))^2)+w*h*U^2≤∫ r in a..a+h,(r^2*v r^2/2+W r*u r^2) := by
  have ab : a≤a+h := by linarith
  have D (r) := (d r).sub_const U
  --> D : ∀ (r : ℝ), HasDerivAt (fun x => u x - U) (v r) r
  have X (r:ℝ) := (hasDerivAt_id' r).sub_const a
  --> X : ∀ (r : ℝ), HasDerivAt (fun x => x - a) 1 r
  have A : 2*((u a-U)^2+(U-u (a+h))^2)≤h*∫ r in a..a+h,v r^2 := by
    obtain ⟨p,hp⟩ : ∃ p,u a=U-p*h/2 := ⟨2*(U-u a)/h,by field_simp; /-> ⊢ u a = U - (U - u a) -/ ring⟩
    obtain ⟨q,hq⟩ : ∃ q,u (a+h)=U+(p+q*h)*h/2 := ⟨(2*(u (a+h)-U)/h-p)/h,by field_simp; /-> ⊢ u (a + h) * 2 = U * 2 + (h * p + (2 * (u (a + h) - U) - h * p)) -/ ring⟩
    have := ftl (k:=fun r=>v r^2) ab (fun r=>(((((X r).const_mul q).const_add p).fun_mul (D r)).const_mul 2).fun_sub ((((X r).const_mul (p^2-2*q*U)).fun_add (((X r).fun_pow 2).const_mul (p*q))).fun_add (((X r).fun_pow 3).const_mul (q^2/3))) |>.fun_sub ((cu.integral_hasStrictDerivAt a r).hasDerivAt.const_mul (2*q))) (by fun_prop) (fun r _=>by norm_num; /-> r : ℝ;  x✝ : r ∈ Icc a (a + h)  ⊢ 2 * (q * (u r - U) + (p + q * (r - a)) * v r) ≤ v r ^ 2 + 2 * q * u r + (p ^ 2 - 2 * q * U + p * q * (2 * (r - a)) + q ^ 2 / 3 * (3 * (r - a) ^ 2)) -/ nlinarith only [sq_nonneg (v r-(p+q*(r-a)))])
    --> this : (2 * ((p + q * (a + h - a)) * (u (a + h) - U)) - ((p ^ 2 - 2 * q * U) * (a + h - a) + p * q * (a + h - a) ^ 2 + q ^ 2 / 3 * (a + h - a) ^ 3) - 2 * q * ∫ (x : ℝ) in a..a + h, u x) - (2 * ((p + q * (a - a)) * (u a - U)) - ((p ^ 2 - 2 * q * U) * (a - a) + p * q * (a - a) ^ 2 + q ^ 2 / 3 * (a - a) ^ 3) - 2 * q * ∫ (x : ℝ) in a..a, u x) ≤ ∫ (r : ℝ) in a..a + h, v r ^ 2
    simp only [hU,intervalIntegral.integral_same] at this
    --> this : … - 2 * q * (h * U) - (… - 2 * q * 0) ≤ ∫ (r : ℝ) in a..a + h, v r ^ 2
    have := mul_le_mul_of_nonneg_left this h0.le
    --> this : h * (… - …) ≤ h * ∫ (r : ℝ) in a..a + h, v r ^ 2
    rw [hq,hp] at this ⊢
    --> this : h * (2 * ((p + q * (a + h - a)) * (U + (p + q * h) * h / 2 - U)) - … - 2 * q * (h * U) - (2 * ((p + q * (a - a)) * (U - p * h / 2 - U)) - … - 2 * q * 0)) ≤ h * ∫ (r : ℝ) in a..a + h, v r ^ 2
    --> ⊢ 2 * ((U - p * h / 2 - U) ^ 2 + (U - (U + (p + q * h) * h / 2)) ^ 2) ≤ h * ∫ (r : ℝ) in a..a + h, v r ^ 2
    nlinarith only [this,sq_nonneg (q*h)]
  have B := ftl (k:=fun r=>h^2/2*v r^2-(u r-U)^2/2) ab (fun r=>((X r).const_sub (h/2)).fun_mul ((D r).fun_pow 2)) (by fun_prop) (fun r m=>by
    --> r : ℝ;  m : r ∈ Icc a (a + h)
    --> ⊢ -1 * (u r - U) ^ 2 + (h / 2 - (r - a)) * (↑2 * (u r - U) ^ (2 - 1) * v r) ≤ h ^ 2 / 2 * v r ^ 2 - (u r - U) ^ 2 / 2
    norm_num; /-> ⊢ (h / 2 - (r - a)) * (2 * (u r - U) * v r) ≤ (u r - U) ^ 2 + (h ^ 2 / 2 * v r ^ 2 - (u r - U) ^ 2 / 2) -/ nlinarith only [sq_nonneg (u r-U-2*(h/2-(r-a))*v r),mul_nonneg (mul_nonneg (sub_nonneg.2 m.1) (sub_nonneg.2 m.2)) (sq_nonneg (v r))])
  --> B : (h / 2 - (a + h - a)) * (u (a + h) - U) ^ 2 - (h / 2 - (a - a)) * (u a - U) ^ 2 ≤ ∫ (r : ℝ) in a..a + h, h ^ 2 / 2 * v r ^ 2 - (u r - U) ^ 2 / 2
  rw [intervalIntegral.integral_sub (by ii) (by ii),intervalIntegral.integral_const_mul,intervalIntegral.integral_div] at B
  --> B : … ≤ (h ^ 2 / 2 * ∫ (x : ℝ) in a..a + h, v x ^ 2) - (∫ (x : ℝ) in a..a + h, (u x - U) ^ 2) / 2
  refine le_trans ?_ (intervalIntegral.integral_mono_on (f:=fun r=>a^2/2*v r^2+w*(u r-U)^2+2*w*U*u r-w*U^2) ab (by ii) (by ii) fun r m=>?_)
  swap
  --> r : ℝ;  m : r ∈ Icc a (a + h)
  --> ⊢ a ^ 2 / 2 * v r ^ 2 + w * (u r - U) ^ 2 + 2 * w * U * u r - w * U ^ 2 ≤ r ^ 2 * v r ^ 2 / 2 + W r * u r ^ 2
  · nlinarith only [mul_le_mul_of_nonneg_right (l r m) (sq_nonneg (u r)),mul_le_mul_of_nonneg_right (pow_le_pow_left₀ a0 m.1 2) (sq_nonneg (v r))]
  --> ⊢ … ≤ ∫ (u_1 : ℝ) in a..a + h, a ^ 2 / 2 * v u_1 ^ 2 + w * (u u_1 - U) ^ 2 + 2 * w * U * u u_1 - w * U ^ 2
  rw [intervalIntegral.integral_sub (by ii) (by ii),intervalIntegral.integral_add (by ii) (by ii),intervalIntegral.integral_add (by ii) (by ii)]
  --> ⊢ … ≤ (((∫ (x : ℝ) in a..a + h, a ^ 2 / 2 * v x ^ 2) + ∫ (x : ℝ) in a..a + h, w * (u x - U) ^ 2) + ∫ (x : ℝ) in a..a + h, 2 * w * U * u x) - ∫ (x : ℝ) in a..a + h, w * U ^ 2
  simp only [intervalIntegral.integral_const_mul,hU,intervalIntegral.integral_const,smul_eq_mul]
  --> ⊢ … ≤ ((a ^ 2 / 2 * ∫ (x : ℝ) in a..a + h, v x ^ 2) + w * ∫ (x : ℝ) in a..a + h, (u x - U) ^ 2) + 2 * w * U * (h * U) - w * ((a + h - a) * U ^ 2)
  have V0 : 0≤∫ r in a..a+h,(u r-U)^2 := intervalIntegral.integral_nonneg ab fun _ _=>sq_nonneg _
  have K0 : 0≤∫ r in a..a+h,v r^2 := intervalIntegral.integral_nonneg ab fun _ _=>sq_nonneg _
  generalize (∫ r in a..a+h,(u r-U)^2)=V at *
  --> V : ℝ
  --> B : (h / 2 - (a + h - a)) * (u (a + h) - U) ^ 2 - (h / 2 - (a - a)) * (u a - U) ^ 2 ≤ (h ^ 2 / 2 * ∫ (x : ℝ) in a..a + h, v x ^ 2) - V / 2
  --> V0 : 0 ≤ V  ⊢ … ≤ … + w * V + 2 * w * U * (h * U) - w * ((a + h - a) * U ^ 2)
  generalize (∫ r in a..a+h,v r^2)=K at *
  --> K : ℝ;  A : 2 * ((u a - U) ^ 2 + (U - u (a + h)) ^ 2) ≤ h * K;  K0 : 0 ≤ K
  --> B : (h / 2 - (a + h - a)) * (u (a + h) - U) ^ 2 - (h / 2 - (a - a)) * (u a - U) ^ 2 ≤ h ^ 2 / 2 * K - V / 2
  --> ⊢ … ≤ a ^ 2 / 2 * K + w * V + 2 * w * U * (h * U) - w * ((a + h - a) * U ^ 2)
  have C : V≤2*h^2*K := by nlinarith only [B,mul_le_mul_of_nonneg_left A h0.le,mul_nonneg (sq_nonneg h) K0]
  have E := mul_le_mul_of_nonneg_left A k
  --> E : (a ^ 2 - 4 * |w| * h ^ 2) / h * (2 * ((u a - U) ^ 2 + (U - u (a + h)) ^ 2)) ≤ (a ^ 2 - 4 * |w| * h ^ 2) / h * (h * K)
  rw [←mul_assoc _ h K,div_mul_cancel₀ _ h0.ne'] at E
  --> E : (a ^ 2 - 4 * |w| * h ^ 2) / h * (2 * ((u a - U) ^ 2 + (U - u (a + h)) ^ 2)) ≤ (a ^ 2 - 4 * |w| * h ^ 2) * K
  nlinarith only [E,mul_le_mul_of_nonneg_left C (abs_nonneg w),mul_le_mul_of_nonneg_right (neg_abs_le w) V0]
def qf (q:ℕ→ℝ) (u:ℝ) (m:ℕ→ℝ) := q 0*u^2+2*u*(q 1*m 0+q 2*m 1+q 3*m 2)+q 4*m 0^2+2*q 5*m 0*m 1+2*q 6*m 0*m 2+q 7*m 1^2+2*q 8*m 1*m 2+q 9*m 2^2
lemma rspr (l t i) (e:t/3=i) (n:t%3≠1) (p:0<ric l t 0+ka l i) (u U m) : qf (ric l (t+1)) U m≤qf (ric l t) u m+ka l i*(u-U)^2 := by
  simp only [qf,ric.eq_1 l (t+1),Nat.add_sub_cancel,e,n,Nat.succ_ne_zero,if_false]
  generalize ric l t=q at *; generalize ka l i=k at *
  --> q : ℕ → ℝ;  k : ℝ;  p : 0 < q 0 + k  ⊢ (long)
  norm_num [spring]; rw [←sub_nonneg]
  refine le_of_le_of_eq (div_nonneg (sq_nonneg ((q 0+k)*u+q 1*m 0+q 2*m 1+q 3*m 2-k*U)) p.le) ?_
  field_simp; ring
lemma rsh (l t i) (e:t/3=i) (n:t%3=1) (U) (m:ℕ→ℝ) : qf (ric l (t+1)) U (fun k=>m k+pk l k i*(hh i*U))=qf (ric l t) U m+ww l i*hh i*U^2 := by
  simp only [qf,ric.eq_1 l (t+1),Nat.add_sub_cancel,e,n,Nat.succ_ne_zero,if_false]
  norm_num [shift]; ring
def en (l:ℕ) (r u v:ℝ) := r^2*v^2/2+(r*zf r+l*(l+1)/2)*u^2
def mo (l k n:ℕ) (u:ℝ→ℝ) := ∑ i∈Finset.range n,pk l k i*∫ r in rr i..rr (i+1),u r
lemma radial (F:F2) {l} (hl:l<3) {u v:ℝ→ℝ} (d:∀ r,HasDerivAt u (v r) r) (cv:Continuous v) : 0≤(∫ r in 0..rr nn,en l r (u r) (v r))+∑ k:Fin 3,mo l k nn u^2 := by
  have cu : Continuous u := continuous_iff_continuousAt.2 fun r=>(d r).continuousAt
  have key (M:ℕ→ℝ) (n) (h:n≤nn) : qf (ric l (3*n)) (u (rr n)) (fun k=>mo l k n u-M k)≤(∫ r in 0..rr n,en l r (u r) (v r))+∑ k:Fin 3,M k^2 := by
    induction n with
    | zero =>
      --> h : 0 ≤ nn
      --> ⊢ (qf (ric l (3 * 0)) (u (rr 0)) fun k => mo l k 0 u - M k) ≤ (∫ (r : ℝ) in 0..rr 0, en l r (u r) (v r)) + ∑ k, M ↑k ^ 2
      have := ftl (k:=fun r=>en l r (u r) (v r)) (rrp 0).le (fun r=>((hasDerivAt_pow 2 r).fun_mul ((d r).fun_pow 2)).const_mul (-10)) (by unfold en; fun_prop) (fun r m=>by
        --> r : ℝ;  m : r ∈ Icc 0 (rr 0)
        --> ⊢ -10 * (↑2 * r ^ (2 - 1) * u r ^ 2 + r ^ 2 * (↑2 * u r ^ (2 - 1) * v r)) ≤ en l r (u r) (v r)
        have a := zfl (c:=0) (by norm_num) r
        --> a : zc 0 r ≤ zf r
        have b := ZZa F.f (c:=0) (by norm_num) m.1
        --> b : ZZ 0 r ≤ ZZ 0 0
        have c := ZZd F.f (c:=0) (by norm_num) (by norm_num) (le_max_right (7.1-r) 3.55)
        --> c : ZZ 0 (max (7.1 - r) 3.55) / max (7.1 - r) 3.55 ≤ ZZ 0 3.55 / 3.55
        have e := (mul_le_mul_of_nonneg_left (le_abs_self _) m.1).trans ((mul_le_mul_of_nonneg_right m.2 (abs_nonneg _)).trans F.z)
        --> e : r * (200 + 12 * (ZZ 0 3.55 / 3.55) + slf 0 / 2 + mu) ≤ 2
        rw [ZZ0] at b; rw [zc] at a
        --> a : -ZZ 0 r + r * (-12 * (ZZ 0 (max (7.1 - r) 3.55) / max (7.1 - r) 3.55) - slf 0 / 2 - mu) ≤ zf r
        --> b : ZZ 0 r ≤ 18
        have z : 0≤zf r+20-200*r := by nlinarith only [a,b,e,mul_le_mul_of_nonneg_left c m.1]
        have y : 0≤(l*(l+1):ℝ)*u r^2 := by positivity
        norm_num [en]; /-> ⊢ -(10 * (2 * r * u r ^ 2 + r ^ 2 * (2 * u r * v r))) ≤ r ^ 2 * v r ^ 2 / 2 + (r * zf r + ↑l * (↑l + 1) / 2) * u r ^ 2 -/ nlinarith only [y,mul_nonneg (mul_nonneg z m.1) (sq_nonneg (u r)),sq_nonneg (r*(v r+20*u r))])
      --> this : -10 * (rr 0 ^ 2 * u (rr 0) ^ 2) - -10 * (0 ^ 2 * u 0 ^ 2) ≤ ∫ (r : ℝ) in 0..rr 0, en l r (u r) (v r)
      have r0 (z) : ric l 0 z=ini z := by rw [ric,if_pos rfl]
      norm_num [qf,r0,ini,mo,Fin.sum_univ_three] at this ⊢; /-> this : -(10 * (rr 0 ^ 2 * u (rr 0) ^ 2)) ≤ ∫ (r : ℝ) in 0..rr 0, en l r (u r) (v r)  ⊢ -(10 * rr 0 ^ 2 * u (rr 0) ^ 2) + M 0 ^ 2 + M 1 ^ 2 + M 2 ^ 2 ≤ … + (M 0 ^ 2 + M 1 ^ 2 + M 2 ^ 2) -/ linarith
    | succ i ih =>
      --> i : ℕ
      --> ih : i ≤ nn → (qf (ric l (3 * i)) (u (rr i)) fun k => mo l k i u - M k) ≤ (∫ (r : ℝ) in 0..rr i, en l r (u r) (v r)) + ∑ k, M ↑k ^ 2
      --> h : i + 1 ≤ nn
      --> ⊢ (qf (ric l (3 * (i + 1))) (u (rr (i + 1))) fun k => mo l k (i + 1) u - M k) ≤ (∫ (r : ℝ) in 0..rr (i + 1), en l r (u r) (v r)) + ∑ k, M ↑k ^ 2
      have ih := ih (by omega)
      --> ih : (qf (ric l (3 * i)) (u (rr i)) fun k => mo l k i u - M k) ≤ (∫ (r : ℝ) in 0..rr i, en l r (u r) (v r)) + ∑ k, M ↑k ^ 2
      have h0 : 0<hh i := sub_pos.2 (rrm (by omega))
      have e : rr i+hh i=rr (i+1) := by simp [hh]
      obtain ⟨U,hU⟩ : ∃ U,∫ r in rr i..rr (i+1),u r=hh i*U := ⟨_,(mul_div_cancel₀ _ h0.ne').symm⟩
      have c := cell (W:=fun r=>r*zf r+l*(l+1)/2) (U:=U) d cu cv (by fun_prop) (rrp i).le h0 (by rwa [e]) (fun r m=>wwl F.f l h (e ▸ m)) (F.k l hl i h)
      --> c : (rr i ^ 2 - 4 * |ww l i| * hh i ^ 2) / hh i * ((u (rr i) - U) ^ 2 + (U - u (rr i + hh i)) ^ 2) + ww l i * hh i * U ^ 2 ≤ ∫ (r : ℝ) in rr i..rr i + hh i, r ^ 2 * v r ^ 2 / 2 + (r * zf r + ↑l * (↑l + 1) / 2) * u r ^ 2
      rw [e,←ka] at c
      --> c : ka l i * ((u (rr i) - U) ^ 2 + (U - u (rr (i + 1))) ^ 2) + ww l i * hh i * U ^ 2 ≤ ∫ (r : ℝ) in rr i..rr (i + 1), …
      have s1 := rspr l (3*i) i (by omega) (by omega) (F.p l hl i h).1 (u (rr i)) U (fun k=>mo l k i u-M k)
      --> s1 : (qf (ric l (3 * i + 1)) U fun k => mo l k i u - M k) ≤ (qf (ric l (3 * i)) (u (rr i)) fun k => mo l k i u - M k) + ka l i * (u (rr i) - U) ^ 2
      have s2 := rsh l (3*i+1) i (by omega) (by omega) U (fun k=>mo l k i u-M k)
      --> s2 : (qf (ric l (3 * i + 1 + 1)) U fun k => mo l k i u - M k + pk l k i * (hh i * U)) = (qf (ric l (3 * i + 1)) U fun k => mo l k i u - M k) + ww l i * hh i * U ^ 2
      have s3 := rspr l (3*i+1+1) i (by omega) (by omega) (F.p l hl i h).2 U (u (rr (i+1))) (fun k=>mo l k (i+1) u-M k)
      --> s3 : (qf (ric l (3 * i + 1 + 1 + 1)) (u (rr (i + 1))) fun k => mo l k (i + 1) u - M k) ≤ (qf (ric l (3 * i + 1 + 1)) U fun k => mo l k (i + 1) u - M k) + ka l i * (U - u (rr (i + 1))) ^ 2
      have m (k) : mo l k i u-M k+pk l k i*(hh i*U)=mo l k (i+1) u-M k := by simp only [mo,Finset.sum_range_succ,hU]; /-> ⊢ (∑ i ∈ Finset.range i, pk l k i * ∫ (r : ℝ) in rr i..rr (i + 1), u r) - M k + pk l k i * (hh i * U) = (∑ i ∈ Finset.range i, pk l k i * ∫ (r : ℝ) in rr i..rr (i + 1), u r) + pk l k i * (hh i * U) - M k -/ ring
      simp only [m] at s2
      --> s2 : (qf (ric l (3 * i + 1 + 1)) U fun k => mo l k (i + 1) u - M k) = …
      unfold en at *
      --> ih✝ : i ≤ nn → (qf (ric l (3 * i)) (u (rr i)) fun k => mo l k i u - M k) ≤ (∫ (r : ℝ) in 0..rr i, r ^ 2 * v r ^ 2 / 2 + (r * zf r + ↑l * (↑l + 1) / 2) * u r ^ 2) + ∑ k, M ↑k ^ 2
      --> ih : … ≤ (∫ (r : ℝ) in 0..rr i, r ^ 2 * v r ^ 2 / 2 + (r * zf r + ↑l * (↑l + 1) / 2) * u r ^ 2) + ∑ k, M ↑k ^ 2
      --> ⊢ … ≤ (∫ (r : ℝ) in 0..rr (i + 1), r ^ 2 * v r ^ 2 / 2 + (r * zf r + ↑l * (↑l + 1) / 2) * u r ^ 2) + ∑ k, M ↑k ^ 2
      rw [←intervalIntegral.integral_add_adjacent_intervals (b:=rr i) (by ii) (by ii),show 3*(i+1)=3*i+1+1+1 by ring]; /-> ⊢ (qf (ric l (3 * i + 1 + 1 + 1)) (u (rr (i + 1))) fun k => mo l k (i + 1) u - M k) ≤ ((∫ (x : ℝ) in 0..rr i, x ^ 2 * v x ^ 2 / 2 + (x * zf x + ↑l * (↑l + 1) / 2) * u x ^ 2) + ∫ (x : ℝ) in rr i..rr (i + 1), x ^ 2 * v x ^ 2 / 2 + (x * zf x + ↑l * (↑l + 1) / 2) * u x ^ 2) + ∑ k, M ↑k ^ 2 -/ linarith
  refine le_trans ?_ (key (mo l · nn u) nn le_rfl)
  --> ⊢ 0 ≤ qf (ric l (3 * nn)) (u (rr nn)) fun k => mo l k nn u - mo l k nn u
  simpa [qf] using mul_nonneg (F.e l hl) (sq_nonneg (u (rr nn)))
lemma pyth {g:Sp→ℝ} (c:Continuous g) (a:Fin 4→ℝ) (h:∀ m,∫ w,YY m w.1*g w ∂ν=a m) : ∫ w,(g w-∑ m,a m*YY m w.1)^2 ∂ν=∫ w,g w^2 ∂ν-∑ m,a m^2 := by
  have (w:Sp) : (g w-∑ m,a m*YY m w.1)^2=g w^2+∑ m,(-2*a m*(YY m w.1*g w)+∑ n,a m*a n*(YY m w.1*YY n w.1)) := by simp only [Fin.sum_univ_four]; ring
  simp only [this]
  --> ⊢ ∫ (w : ↑Sp), g w ^ 2 + ∑ m, (-2 * a m * (YY m ↑w * g w) + ∑ n, a m * a n * (YY m ↑w * YY n ↑w)) ∂ν = …
  rw [integral_add (by si) (by si),integral_finset_sum _ (by si),sub_eq_add_neg,←Finset.sum_neg_distrib]; congr! 2 with m
  --> m : Fin 4;  a✝ : m ∈ Finset.univ
  --> ⊢ ∫ (a_1 : ↑Sp), -2 * a m * (YY m ↑a_1 * g a_1) + ∑ n, a m * a n * (YY m ↑a_1 * YY n ↑a_1) ∂ν = -a m ^ 2
  rw [integral_add (by si) (by si),integral_finset_sum _ (by si)]; simp only [integral_const_mul,Yo,h]; simp; /-> ⊢ -(2 * a m * a m) + a m * a m = -a m ^ 2 -/ ring
def st (p:ℕ→ℝ) (r:ℝ) := ∑ i∈Finset.range nn,(Ioc (rr i) (rr (i+1))).indicator (fun _=>p i) r
@[fun_prop] lemma stm (p) : Measurable (st p) := Finset.measurable_sum _ fun _ _=>measurable_const.indicator measurableSet_Ioc
lemma st2 (p r) : st p r^2=st (p ·^2) r := by
  unfold st; rw [sq,Finset.sum_mul_sum]; refine Finset.sum_congr rfl fun i h=>?_
  --> i : ℕ;  h : i ∈ Finset.range nn
  --> ⊢ ∑ j ∈ Finset.range nn, (Ioc (rr i) (rr (i + 1))).indicator (fun x => p i) r * (Ioc (rr j) (rr (j + 1))).indicator (fun x => p j) r = (Ioc (rr i) (rr (i + 1))).indicator (fun x => (fun x => p x ^ 2) i) r
  by_cases m:r∈Ioc (rr i) (rr (i+1))
  --> m : r ∈ Ioc (rr i) (rr (i + 1))
  · rw [Finset.sum_eq_single_of_mem i h]
    --> ⊢ … * (Ioc (rr i) (rr (i + 1))).indicator (fun x => p i) r = …
    · simp only [indicator_of_mem m,sq]
    --> ⊢ ∀ b ∈ Finset.range nn, b ≠ i → … * (Ioc (rr b) (rr (b + 1))).indicator (fun x => p b) r = 0
    intro j _ n; refine mul_eq_zero_of_right _ (indicator_of_notMem (fun k=>?_) _)
    --> j : ℕ;  a✝ : j ∈ Finset.range nn;  n : j ≠ i;  k : r ∈ Ioc (rr j) (rr (j + 1))  ⊢ False
    have := rrm.lt_iff_lt.1 (m.1.trans_le k.2); have := rrm.lt_iff_lt.1 (k.1.trans_le m.2); /-> this✝ : i < j + 1;  this : j < i + 1 -/ omega
  --> m : r ∉ Ioc (rr i) (rr (i + 1))
  · simp [indicator_of_notMem m]
lemma sti (p) {g:ℝ→ℝ} (c:ContinuousOn g (Ioi 0)) : IntegrableOn (fun r=>st p r*g r) (Ioi 0) ∧ ∫ r in Ioi 0,st p r*g r=∑ i∈Finset.range nn,p i*∫ r in rr i..rr (i+1),g r := by
  have s (i) : Icc (rr i) (rr (i+1))⊆Ioi 0 := fun r h=>(rrp i).trans_le h.1
  have I (i) : IntegrableOn ((Ioc (rr i) (rr (i+1))).indicator fun r=>p i*g r) (Ioi 0) :=
    ((integrable_indicator_iff measurableSet_Ioc).2 (((c.mono (s i)).integrableOn_Icc.mono_set Ioc_subset_Icc_self).const_mul _)).integrableOn
  simp only [st,Finset.sum_mul,←indicator_mul_left]
  --> ⊢ IntegrableOn (fun r => ∑ x ∈ Finset.range nn, (Ioc (rr x) (rr (x + 1))).indicator (fun j => p x * g j) r) (Ioi 0) volume ∧ ∫ (r : ℝ) in Ioi 0, ∑ x ∈ Finset.range nn, (Ioc (rr x) (rr (x + 1))).indicator (fun j => p x * g j) r = …
  refine ⟨integrable_finset_sum _ fun i _=>I i,?_⟩
  --> ⊢ ∫ (r : ℝ) in Ioi 0, ∑ x ∈ Finset.range nn, (Ioc (rr x) (rr (x + 1))).indicator (fun j => p x * g j) r = ∑ i ∈ Finset.range nn, p i * ∫ (r : ℝ) in rr i..rr (i + 1), g r
  rw [integral_finset_sum _ fun i _=>I i]; refine Finset.sum_congr rfl fun i _=>?_
  --> i : ℕ;  x✝ : i ∈ Finset.range nn
  --> ⊢ ∫ (a : ℝ) in Ioi 0, (Ioc (rr i) (rr (i + 1))).indicator (fun r => p i * g r) a = …
  rw [setIntegral_indicator measurableSet_Ioc,inter_eq_right.2 (Ioc_subset_Icc_self.trans (s i)),integral_const_mul,intervalIntegral.integral_of_le (rrm.monotone (by omega))]
def ph (m:Fin 4) (k:ℕ) (x:Space) := st (pk (lm m) k) ‖x‖/‖x‖^2*YY m (‖x‖⁻¹ • x)
lemma phm (m k) : Measurable (ph m k) := by unfold ph; /-> ⊢ Measurable fun x => st (pk (lm m) k) ‖x‖ / ‖x‖ ^ 2 * YY m (‖x‖⁻¹ • x) -/ fun_prop
lemma php (m k) {r:ℝ} (h:0<r) (w:Sp) : ph m k (r • w.1)=st (pk (lm m) k) r/r^2*YY m w.1 := by rw [ph,nsm h.le,inv_smul_smul₀ h.ne']
lemma ph2 (m k) : HI (fun x=>ph m k x^2) (c4*nrm (lm m) k) := by
  have s := sti (pk (lm m) k ·^2) (g:=fun r=>r^(-2:ℤ)) (continuousOn_id.zpow₀ _ fun r h=>.inl (ne_of_gt h))
  --> s : IntegrableOn (fun r => st (fun x => pk (lm m) k x ^ 2) r * r ^ (-2)) (Ioi 0) volume ∧ ∫ (r : ℝ) in Ioi 0, st (fun x => pk (lm m) k x ^ 2) r * r ^ (-2) = ∑ i ∈ Finset.range nn, pk (lm m) k i ^ 2 * ∫ (r : ℝ) in rr i..rr (i + 1), r ^ (-2)
  have e (r:ℝ) (h:0<r) : r^2*(st (pk (lm m) k) r/r^2)^2=st (pk (lm m) k ·^2) r*r^(-2:ℤ) := by rw [←st2]; /-> ⊢ r ^ 2 * (st (pk (lm m) k) r / r ^ 2) ^ 2 = st (pk (lm m) k) r ^ 2 * r ^ (-2) -/ field_simp
  have I : Integrable fun x=>ph m k x^2 := by
    obtain ⟨C,h⟩ := (isCompact_closedBall (0:Space) 1).exists_bound_of_continuousOn (f:=fun x=>YY m x^2) (by fun_prop)
    --> C : ℝ;  h : ∀ x ∈ closedBall 0 1, ‖YY m x ^ 2‖ ≤ C
    simp only [ph,mul_pow]
    --> ⊢ Integrable (fun x => (st (pk (lm m) k) ‖x‖ / ‖x‖ ^ 2) ^ 2 * YY m (‖x‖⁻¹ • x) ^ 2) volume
    refine Integrable.mul_bdd (c:=C) ?_ (Measurable.aestronglyMeasurable (by fun_prop)) (.of_forall fun x=>h _ (by simp [norm_smul,inv_mul_le_one]))
    --> ⊢ Integrable (fun x => (st (pk (lm m) k) ‖x‖ / ‖x‖ ^ 2) ^ 2) volume
    rw [integrable_fun_norm_addHaar volume (f:=fun r=>(st (pk (lm m) k) r/r^2)^2)]
    --> ⊢ IntegrableOn (fun y => y ^ (Module.finrank ℝ Space - 1) • (st (pk (lm m) k) y / y ^ 2) ^ 2) (Ioi 0) volume
    exact s.1.congr_fun (fun r h=>by simpa using (e r h).symm) measurableSet_Ioi
  refine ⟨I,?_⟩
  --> ⊢ ∫ (x : Space), ph m k x ^ 2 = c4 * nrm (lm m) k
  rw [polar I,setIntegral_congr_fun measurableSet_Ioi (g:=fun r=>st (pk (lm m) k ·^2) r*r^(-2:ℤ)),s.2,nrm]
  --> ⊢ c4 * ∑ i ∈ Finset.range nn, pk (lm m) k i ^ 2 * ∫ (r : ℝ) in rr i..rr (i + 1), r ^ (-2) = c4 * ∑ i ∈ Finset.range nn, pk (lm m) k i ^ 2 * (1 / rr i - 1 / rr (i + 1))
  · refine congrArg _ (Finset.sum_congr rfl fun i _=>?_)
    --> i : ℕ;  x✝ : i ∈ Finset.range nn
    --> ⊢ pk (lm m) k i ^ 2 * ∫ (r : ℝ) in rr i..rr (i + 1), r ^ (-2) = pk (lm m) k i ^ 2 * (1 / rr i - 1 / rr (i + 1))
    rw [integral_zpow (.inr ⟨by norm_num,notMem_uIcc_of_lt (rrp _) (rrp _)⟩)]; congr 1; norm_num; /-> ⊢ ((rr (i + 1))⁻¹ - (rr i)⁻¹) / -1 = (rr i)⁻¹ - (rr (i + 1))⁻¹ -/ ring
  --> ⊢ EqOn (fun r => r ^ 2 * ∫ (w : ↑Sp), ph m k (r • ↑w) ^ 2 ∂ν) (fun r => st (fun x => pk (lm m) k x ^ 2) r * r ^ (-2)) (Ioi 0)
  · intro r h; simp only [php m k h,mul_pow,integral_const_mul,←e r h]; /-> r : ℝ;  h : r ∈ Ioi 0  ⊢ r ^ 2 * ((st (pk (lm m) k) r / r ^ 2) ^ 2 * ∫ (a : ↑Sp), YY m ↑a ^ 2 ∂ν) = r ^ 2 * (st (pk (lm m) k) r / r ^ 2) ^ 2 -/ simp [sq,Yo]
lemma grl (f:Space→ℝ) (r:ℝ) (w:Sp) : r^2*gr f (r • w.1)=r^2*fderiv ℝ f (r • w.1) w.1^2/2+(∑ k,LL k (fun x=>f (r • x)) w.1^2)/2 := by
  simp only [LL,fderiv_comp_smul,gr,pd]
  --> ⊢ r ^ 2 * ∑ k, (fderiv ℝ f (r • ↑w)) (EuclideanSpace.single k 1) ^ 2 / 2 = … + (∑ x, (r • fderiv ℝ f (r • ↑w)) (AA x ↑w) ^ 2) / 2
  generalize fderiv ℝ f (r • w.1)=D
  --> D : Space →L[ℝ] ℝ
  --> ⊢ r ^ 2 * ∑ k, D (EuclideanSpace.single k 1) ^ 2 / 2 = r ^ 2 * D ↑w ^ 2 / 2 + (∑ x, (r • D) (AA x ↑w) ^ 2) / 2
  have : D w.1=D (∑ k,w.1 k • bv k) := by congr 1; ext k; /-> k : Fin 3  ⊢ (↑w).ofLp k = (∑ k, (↑w).ofLp k • bv k).ofLp k -/ fin_cases k <;> simp [Fin.sum_univ_three]
  rw [this]; simp [AA,Fin.sum_univ_three,bv]
  linear_combination (-r^2/2*(D (PiLp.single 2 0 1)^2+D (PiLp.single 2 1 1)^2+D (PiLp.single 2 2 1)^2))*w3 w
lemma bbi {f:Space→ℝ} (h:Continuous f) : Integrable (BB.indicator f) := (integrable_indicator_iff measurableSet_closedBall).2 (h.continuousOn.integrableOn_compact (isCompact_closedBall _ _))
lemma atom (F:F2) {f:Space→ℝ} (h:ContDiff ℝ (⊤:ℕ∞) f) (s:CC f) : ∃ E,HI (fun x=>BB.indicator (gr f) x+UU x*f x^2) E ∧ 0≤E+c4⁻¹*∑ m,∑ k:Fin 3,(∫ x,ph m k x*f x)^2 := by
  have c := s.c; have c' := h.continuous_fderiv (by simp)
  --> c : Continuous f;  c' : Continuous (fderiv ℝ f)
  have cg : Continuous (gr f) := by unfold gr pd; /-> ⊢ Continuous fun x => ∑ k, (fderiv ℝ f x) (EuclideanSpace.single k 1) ^ 2 / 2 -/ fun_prop
  have I : Integrable fun x=>BB.indicator (gr f) x+UU x*f x^2 := (bbi cg).add (by
    --> ⊢ Integrable (fun x => UU x * f x ^ 2) volume
    refine (((s.sq.mul (g:=fun x=>zf ‖x‖) (by fun_prop)).cou1 0).indicator (s:=BB) measurableSet_closedBall).congr (.of_forall fun x=>?_)
    --> x : Space  ⊢ BB.indicator (fun x => f x ^ 2 * zf ‖x‖ / ‖x - 0‖) x = (fun x => UU x * f x ^ 2) x
    by_cases m:x∈BB <;> simp [UU,m]; /-> m : x ∈ BB  ⊢ f x ^ 2 * zf ‖x‖ / ‖x‖ = zf ‖x‖ / ‖x‖ * f x ^ 2 -/ ring)
  refine ⟨_,.of I,?_⟩
  --> ⊢ 0 ≤ (∫ (x : Space), …) + …
  let a (m) (r:ℝ) := ∫ w,YY m w.1*f (r • w.1) ∂ν
  let b (m) (r:ℝ) := ∫ w,YY m w.1*fderiv ℝ f (r • w.1) w.1 ∂ν
  have d (r:ℝ) (w:Sp) : HasDerivAt (fun r:ℝ=>f (r • w.1)) (fderiv ℝ f (r • w.1) w.1) r := (h.differentiable (by simp) _).hasFDerivAt.comp_hasDerivAt r (by simpa using (hasDerivAt_id r).smul_const w.1)
  have da (m r) : HasDerivAt (a m) (b m r) r := sder (by fun_prop) (by fun_prop) (fun r w=>(d r w).const_mul (YY m w.1)) r
  have ca (m) : Continuous (a m) := scont (by fun_prop)
  have cb (m) : Continuous (b m) := scont (by fun_prop)
  have P (m k) : ∫ x,ph m k x*f x=c4*mo (lm m) k nn (a m) := by
    rw [polar (f:=fun x=>ph m k x*f x) (((memLp_two_iff_integrable_sq (phm m k).aestronglyMeasurable).2 (ph2 m k).i).integrable_mul (q:=2) (c.memLp_of_hasCompactSupport s.s)),mo,←(sti _ (ca m).continuousOn).2]
    --> ⊢ c4 * ∫ (r : ℝ) in Ioi 0, r ^ 2 * ∫ (w : ↑Sp), ph m k (r • ↑w) * f (r • ↑w) ∂ν = c4 * ∫ (r : ℝ) in Ioi 0, st (pk (lm m) k) r * a m r
    refine congrArg _ (setIntegral_congr_fun measurableSet_Ioi fun r (h:0<r)=>?_)
    --> r : ℝ;  h : 0 < r
    --> ⊢ r ^ 2 * ∫ (w : ↑Sp), ph m k (r • ↑w) * f (r • ↑w) ∂ν = st (pk (lm m) k) r * a m r
    simp only [php m k h,mul_assoc,integral_const_mul,a]; /-> ⊢ r ^ 2 * (st (pk (lm m) k) r / r ^ 2 * ∫ (a : ↑Sp), YY m ↑a * f (r • ↑a) ∂ν) = st (pk (lm m) k) r * ∫ (w : ↑Sp), YY m ↑w * f (r • ↑w) ∂ν -/ field_simp
  have pa (r:ℝ) := pyth (g:=fun w=>f (r • w.1)) (by fun_prop) (a · r) fun _=>rfl
  --> pa : ∀ (r : ℝ), ∫ (w : ↑Sp), (f (r • ↑w) - ∑ m, a m r * YY m ↑w) ^ 2 ∂ν = ∫ (w : ↑Sp), f (r • ↑w) ^ 2 ∂ν - ∑ m, a m r ^ 2
  have pb (r:ℝ) := pyth (g:=fun w=>fderiv ℝ f (r • w.1) w.1) (by fun_prop) (b · r) fun _=>rfl
  --> pb : ∀ (r : ℝ), ∫ (w : ↑Sp), ((fderiv ℝ f (r • ↑w)) ↑w - ∑ m, b m r * YY m ↑w) ^ 2 ∂ν = ∫ (w : ↑Sp), (fderiv ℝ f (r • ↑w)) ↑w ^ 2 ∂ν - ∑ m, b m r ^ 2
  have G (r:ℝ) : 6*∫ w,f (r • w.1)^2 ∂ν≤(∑ k,∫ w,LL k (fun x=>f (r • x)) w.1^2 ∂ν)+∑ m,(6-lm m*(lm m+1):ℝ)*a m r^2 := gap ⟨fun x=>f (r • x),show ContDiff ℝ (⊤:ℕ∞) _ by fun_prop⟩
  clear_value a b
  let R (r:ℝ) (w:Sp) := en 2 r (f (r • w.1)-∑ m,a m r*YY m w.1) (fderiv ℝ f (r • w.1) w.1-∑ m,b m r*YY m w.1)
  have cR : Continuous fun p:ℝ×Sp=>R p.1 p.2 := by simp only [R,en]; /-> ⊢ Continuous fun p => p.1 ^ 2 * ((fderiv ℝ f (p.1 • ↑p.2)) ↑p.2 - ∑ m, b m p.1 * YY m ↑p.2) ^ 2 / 2 + (p.1 * zf p.1 + ↑2 * (↑2 + 1) / 2) * (f (p.1 • ↑p.2) - ∑ m, a m p.1 * YY m ↑p.2) ^ 2 -/ fun_prop
  have R0 : 0≤∫ r in 0..rr nn,∫ w,R r w ∂ν := by
    rw [intervalIntegral.integral_of_le (rrp _).le,integral_integral_swap]
    --> ⊢ 0 ≤ ∫ (y : ↑Sp), ∫ (x : ℝ) in Ioc 0 (rr nn), R x y ∂volume ∂ν
    · refine integral_nonneg fun w=>?_
      --> w : ↑Sp  ⊢ 0 w ≤ ∫ (x : ℝ) in Ioc 0 (rr nn), R x w ∂volume
      have := radial F (l:=2) (by norm_num) (fun r=>(d r w).fun_sub (HasDerivAt.fun_sum (u:=Finset.univ) fun m _=>(da m r).mul_const (YY m w.1))) (by fun_prop)
      --> this : 0 ≤ (∫ (r : ℝ) in 0..rr nn, en 2 r (f (r • ↑w) - ∑ i, a i r * YY i ↑w) ((fderiv ℝ f (r • ↑w)) ↑w - ∑ i, b i r * YY i ↑w)) + ∑ k, (mo 2 (↑k) nn fun i => f (i • ↑w) - ∑ i_1, a i_1 i * YY i_1 ↑w) ^ 2
      simpa [mo,pk,intervalIntegral.integral_of_le (rrp _).le] using this
    --> ⊢ Integrable (uncurry R) ((volume.restrict (Ioc 0 (rr nn))).prod ν)
    · rw [←Measure.restrict_univ (μ:=ν),Measure.prod_restrict]
      --> ⊢ Integrable (uncurry R) ((volume.prod ν).restrict (Ioc 0 (rr nn) ×ˢ univ))
      exact (cR.continuousOn.integrableOn_compact (isCompact_Icc.prod isCompact_univ)).mono_set (prod_mono Ioc_subset_Icc_self le_rfl)
  have A := Finset.sum_nonneg (s:=Finset.univ) fun m _=>radial F (l:=lm m) (by fin_cases m <;> decide) (da m) (cb m)
  --> A : 0 ≤ ∑ i, ((∫ (r : ℝ) in 0..rr nn, en (lm i) r (a i r) (b i r)) + ∑ k, mo (lm i) (↑k) nn (a i) ^ 2)
  rw [Finset.sum_add_distrib,←intervalIntegral.integral_finset_sum (by unfold en; ii)] at A
  --> A : 0 ≤ (∫ (x : ℝ) in 0..rr nn, ∑ i, en (lm i) x (a i x) (b i x)) + ∑ x, ∑ k, mo (lm x) (↑k) nn (a x) ^ 2
  let T (r:ℝ) := ∫ w,(r^2*gr f (r • w.1)+r*zf r*f (r • w.1)^2) ∂ν
  have cT : Continuous T := scont (by fun_prop)
  have cE : Continuous fun r=>∑ m,en (lm m) r (a m r) (b m r) := by unfold en; /-> ⊢ Continuous fun r => ∑ m, (r ^ 2 * b m r ^ 2 / 2 + (r * zf r + ↑(lm m) * (↑(lm m) + 1) / 2) * a m r ^ 2) -/ fun_prop
  have L := intervalIntegral.integral_mono_on (μ:=volume) (rrp nn).le (((scont cR).fun_add cE).intervalIntegrable _ _) (cT.intervalIntegrable _ _) (fun r _=>by
    --> r : ℝ;  x✝ : r ∈ Icc 0 (rr nn)  ⊢ ∫ (w : ↑Sp), R r w ∂ν + ∑ m, en (lm m) r (a m r) (b m r) ≤ T r
    have cL (k) : Continuous (LL k fun x=>f (r • x)) := by unfold LL AA; simp only [fderiv_comp_smul]; /-> ⊢ Continuous fun x => (r • fderiv ℝ f (r • x)) (x.ofLp (k + 1) • bv k - x.ofLp k • bv (k + 1)) -/ fun_prop
    simp only [R,T,en,grl]
    --> ⊢ ∫ (w : ↑Sp), r ^ 2 * ((fderiv ℝ f (r • ↑w)) ↑w - ∑ m, b m r * YY m ↑w) ^ 2 / 2 + (r * zf r + ↑2 * (↑2 + 1) / 2) * (f (r • ↑w) - ∑ m, a m r * YY m ↑w) ^ 2 ∂ν + ∑ m, (r ^ 2 * b m r ^ 2 / 2 + (r * zf r + ↑(lm m) * (↑(lm m) + 1) / 2) * a m r ^ 2) ≤ ∫ (w : ↑Sp), r ^ 2 * (fderiv ℝ f (r • ↑w)) ↑w ^ 2 / 2 + (∑ k, LL k (fun x => f (r • x)) ↑w ^ 2) / 2 + r * zf r * f (r • ↑w) ^ 2 ∂ν
    rw [integral_add (by si) (by si),integral_add (by si) (by si),integral_add (by si) (by si)]
    --> ⊢ ∫ (a : ↑Sp), r ^ 2 * ((fderiv ℝ f (r • ↑a)) ↑a - ∑ m, b m r * YY m ↑a) ^ 2 / 2 ∂ν + ∫ (a_1 : ↑Sp), (r * zf r + ↑2 * (↑2 + 1) / 2) * (f (r • ↑a_1) - ∑ m, a m r * YY m ↑a_1) ^ 2 ∂ν + … ≤ ∫ (a : ↑Sp), r ^ 2 * (fderiv ℝ f (r • ↑a)) ↑a ^ 2 / 2 ∂ν + ∫ (a : ↑Sp), (∑ k, LL k (fun x => f (r • x)) ↑a ^ 2) / 2 ∂ν + ∫ (a : ↑Sp), r * zf r * f (r • ↑a) ^ 2 ∂ν
    simp only [integral_div,integral_const_mul,pa,pb]
    --> ⊢ r ^ 2 * (∫ (w : ↑Sp), (fderiv ℝ f (r • ↑w)) ↑w ^ 2 ∂ν - ∑ m, b m r ^ 2) / 2 + (r * zf r + ↑2 * (↑2 + 1) / 2) * (∫ (w : ↑Sp), f (r • ↑w) ^ 2 ∂ν - ∑ m, a m r ^ 2) + … ≤ (r ^ 2 * ∫ (w : ↑Sp), (fderiv ℝ f (r • ↑w)) ↑w ^ 2 ∂ν) / 2 + (∫ (a : ↑Sp), ∑ k, LL k (fun x => f (r • x)) ↑a ^ 2 ∂ν) / 2 + r * zf r * ∫ (w : ↑Sp), f (r • ↑w) ^ 2 ∂ν
    rw [integral_finset_sum _ (by si)]
    --> ⊢ … ≤ … + (∑ i, ∫ (a : ↑Sp), LL i (fun x => f (r • x)) ↑a ^ 2 ∂ν) / 2 + …
    have := G r; simp [Fin.sum_univ_four,lm] at this ⊢; linarith)
  --> L : ∫ (u : ℝ) in 0..rr nn, ∫ (w : ↑Sp), R u w ∂ν + ∑ m, en (lm m) u (a m u) (b m u) ≤ ∫ (u : ℝ) in 0..rr nn, T u
  rw [intervalIntegral.integral_add ((scont cR).intervalIntegrable _ _) (cE.intervalIntegrable _ _)] at L
  --> L : (∫ (x : ℝ) in 0..rr nn, ∫ (w : ↑Sp), R x w ∂ν) + ∫ (x : ℝ) in 0..rr nn, ∑ m, en (lm m) x (a m x) (b m x) ≤ ∫ (u : ℝ) in 0..rr nn, T u
  rw [polarR I (rrp nn).le (fun x h=>by simp [UU,BBm,h.not_ge]) T (fun r h k=>by
    --> r : ℝ;  h : 0 < r;  k : r < rr nn
    --> ⊢ r ^ 2 * ∫ (w : ↑Sp), BB.indicator (gr f) (r • ↑w) + UU (r • ↑w) * f (r • ↑w) ^ 2 ∂ν = T r
    rw [←integral_const_mul]; refine integral_congr_ae (.of_forall fun w=>?_)
    --> w : ↑Sp
    --> ⊢ (fun a => r ^ 2 * (BB.indicator (gr f) (r • ↑a) + UU (r • ↑a) * f (r • ↑a) ^ 2)) w = (fun w => r ^ 2 * gr f (r • ↑w) + r * zf r * f (r • ↑w) ^ 2) w
    simp [UU,BBm,nsm h.le,k.le]; /-> ⊢ r ^ 2 * (gr f (r • ↑w) + zf r / r * f (r • ↑w) ^ 2) = r ^ 2 * gr f (r • ↑w) + r * zf r * f (r • ↑w) ^ 2 -/ field_simp)]
  --> ⊢ 0 ≤ (c4 * ∫ (r : ℝ) in 0..rr nn, T r) + c4⁻¹ * ∑ m, ∑ k, (∫ (x : Space), ph m (↑k) x * f x) ^ 2
  simp only [P,mul_pow,←Finset.mul_sum]
  --> ⊢ 0 ≤ (c4 * ∫ (r : ℝ) in 0..rr nn, T r) + c4⁻¹ * (c4 ^ 2 * ∑ i, ∑ i_1, mo (lm i) (↑i_1) nn (a i) ^ 2)
  rw [sq c4,mul_assoc,inv_mul_cancel_left₀ c4p.ne',←mul_add]; /-> ⊢ 0 ≤ c4 * ((∫ (r : ℝ) in 0..rr nn, T r) + ∑ i, ∑ i_1, mo (lm i) (↑i_1) nn (a i) ^ 2) -/ exact mul_nonneg c4p.le (by linarith)
lemma onebody (F:F2) {f:Space→ℝ} (h:ContDiff ℝ (⊤:ℕ∞) f) (s:CC f) : 0≤(∫ x,(gr f x+(∑ A,UU (x-nuc A))*f x^2))+c4⁻¹*∑ A,∑ m,∑ k:Fin 3,(∫ x,ph m k (x-nuc A)*f x)^2 := by
  have c := s.c
  --> c : Continuous f
  choose E a b using fun A=>atom F (f:=fun x=>f (x+nuc A)) (by fun_prop) ⟨by fun_prop,s.s.comp_homeomorph (Homeomorph.addRight _)⟩
  --> E : Fin 13 → ℝ
  --> a : ∀ (A : Fin 13), HI (fun x => BB.indicator (gr fun x => f (x + nuc A)) x + UU x * f (x + nuc A) ^ 2) (E A)
  --> b : ∀ (A : Fin 13), 0 ≤ E A + c4⁻¹ * ∑ m, ∑ k, (∫ (x : Space), ph m (↑k) x * f (x + nuc A)) ^ 2
  have e (A m k) : ∫ x,ph m k (x-nuc A)*f x=∫ x,ph m k x*f (x+nuc A) := by rw [←integral_add_right_eq_self _ (nuc A)]; /-> ⊢ ∫ (x : Space), ph m k (x + nuc A - nuc A) * f (x + nuc A) ∂volume = ∫ (x : Space), ph m k x * f (x + nuc A) -/ simp
  have g (A) : gr (fun x=>f (x+nuc A))=fun x=>gr f (x+nuc A) := by ext; /-> x✝ : Space  ⊢ gr (fun x => f (x + nuc A)) x✝ = gr f (x✝ + nuc A) -/ simp [gr,pd,fderiv_comp_add_right]
  have I : Integrable (gr f) := integrable_finset_sum _ fun k _=>(ccd (h.of_le (by simp)) s.s _).sq.i.div_const _
  simp only [g] at a
  --> a : ∀ (A : Fin 13), HI (fun x => BB.indicator (fun x => gr f (x + nuc A)) x + UU x * f (x + nuc A) ^ 2) (E A)
  have U (A) : Integrable fun x=>UU (x-nuc A)*f x^2 := by
    simpa using (((a A).sub (.of ((I.comp_add_right (nuc A)).indicator (s:=BB) measurableSet_closedBall))).tr (nuc A)).i
  have L := (HI.sum fun A=>(a A).tr (nuc A)).le (g:=fun x=>gr f x+∑ A,UU (x-nuc A)*f x^2) (.of (I.add (integrable_finset_sum _ fun A _=>U A))) (fun x=>by
    --> x : Space
    --> ⊢ ∑ i, (BB.indicator (fun x => gr f (x + nuc i)) (x - nuc i) + UU (x - nuc i) * f (x - nuc i + nuc i) ^ 2) ≤ gr f x + ∑ A, UU (x - nuc A) * f x ^ 2
    simp only [Finset.sum_add_distrib,sub_add_cancel,add_le_add_iff_right]
    --> ⊢ ∑ x_1, BB.indicator (fun x => gr f (x + nuc x_1)) (x - nuc x_1) ≤ gr f x
    by_cases! h:∃ A,x-nuc A∈BB
    --> h : ∃ A, x - nuc A ∈ BB
    · obtain ⟨A,h⟩ := h; rw [bsum h]; /-> A : Fin 13;  h : x - nuc A ∈ BB  ⊢ gr f (x - nuc A + nuc A) ≤ gr f x -/ simp
    --> h : ∀ (A : Fin 13), x - nuc A ∉ BB
    · simp [h]; unfold gr; /-> ⊢ 0 ≤ ∑ k, pd k f x ^ 2 / 2 -/ positivity)
  --> L : ∑ i, E i ≤ ∫ (x : Space), gr f x + ∑ A, UU (x - nuc A) * f x ^ 2
  have := Finset.sum_nonneg (s:=Finset.univ) fun A _=>b A
  --> this : 0 ≤ ∑ i, (E i + c4⁻¹ * ∑ m, ∑ k, (∫ (x : Space), ph m (↑k) x * f (x + nuc i)) ^ 2)
  rw [Finset.sum_add_distrib,←Finset.mul_sum] at this
  --> this : 0 ≤ ∑ x, E x + c4⁻¹ * ∑ i, ∑ m, ∑ k, (∫ (x : Space), ph m (↑k) x * f (x + nuc i)) ^ 2
  simp only [e,Finset.sum_mul]; /-> ⊢ 0 ≤ (∫ (x : Space), gr f x + ∑ i, UU (x - nuc i) * f x ^ 2) + c4⁻¹ * ∑ x, ∑ x_1, ∑ x_2, (∫ (x_3 : Space), ph x_1 (↑x_2) x_3 * f (x_3 + nuc x)) ^ 2 -/ linarith
lemma lower (F:F2) {N up:ℕ} {ψ:XX N→ℝ} (h:(molecule N up nuclei).IsState ψ) :
    N*mu-13*sig/2-26*∑ k∈Finset.range 3,(nrm 0 k+3*nrm 1 k)≤(molecule N up nuclei).energy ψ := by
  obtain ⟨h,s,P,n⟩ := h
  --> h : ContDiff ℝ (↑⊤) ψ;  s : HasCompactSupport ψ;  P : (molecule N up nuclei).Allowed ψ
  --> n : ∫ (x : Fin N → Space), ψ x ^ 2 = 1
  have c : CC ψ := ⟨h.continuous,s⟩
  have h1 : ContDiff ℝ 1 ψ := h.of_le (by simp)
  obtain ⟨w,wi,w0,w1⟩ := exw
  --> w : Space → ℝ;  wi : Integrable w volume;  w0 : ∀ (x : Space), 0 ≤ w x;  w1 : ∫ (x : Space), w x = 1
  let e (i:Fin N) (x:XX N) := (∑ k,fderiv ℝ ψ x (Pi.single i (EuclideanSpace.single k 1))^2/2)+(∑ A,UU (x i-nuc A))*ψ x^2
  have I (i) : Integrable (e i) := by
    simp only [e,Finset.sum_mul]
    --> ⊢ Integrable (fun x => ∑ k, (fderiv ℝ ψ x) (Pi.single i (EuclideanSpace.single k 1)) ^ 2 / 2 + ∑ i_1, UU (x i - nuc i_1) * ψ x ^ 2) volume
    refine (integrable_finset_sum _ fun k _=>(ccd h1 s _).sq.i.div_const _).add (integrable_finset_sum _ fun A _=>?_)
    --> A : Fin 13;  x✝ : A ∈ Finset.univ  ⊢ Integrable (fun x => UU (x i - nuc A) * ψ x ^ 2) volume
    refine (((c.sq.mul (g:=fun x=>zf ‖x i-nuc A‖) (by fun_prop)).cou4 i (nuc A)).indicator (s:={x | ‖x i-nuc A‖≤rr nn}) (measurableSet_le (by fun_prop) (by fun_prop))).congr (.of_forall fun x=>?_)
    --> x : XX N
    --> ⊢ {x | ‖x i - nuc A‖ ≤ rr nn}.indicator (fun x => 1 / ‖x i - nuc A‖ * (ψ x ^ 2 * zf ‖x i - nuc A‖)) x = … x
    by_cases m:‖x i-nuc A‖≤rr nn <;> simp [UU,BBm,m]; /-> m : ‖x i - nuc A‖ ≤ rr nn  ⊢ ‖x i - nuc A‖⁻¹ * (ψ x ^ 2 * zf ‖x i - nuc A‖) = zf ‖x i - nuc A‖ / ‖x i - nuc A‖ * ψ x ^ 2 -/ ring
  have p (A m) (k:Fin 3) := 
    have M : Measurable fun x=>ph m k (x-nuc A) := (phm m k).comp (by fun_prop)
    pauli M ((memLp_two_iff_integrable_sq M.aestronglyMeasurable).2 ((ph2 m k).tr _).i) c P wi w1
  --> p : ∀ (A : Fin 13) (m : Fin 4) (k : Fin 3), (∀ (i : Fin N), Integrable (fun x => ct (fun x => ph m (↑k) (x - nuc A)) ψ i x ^ 2 * w (x i)) volume) ∧ ∑ i, ∫ (x : XX N), ct (fun x => ph m (↑k) (x - nuc A)) ψ i x ^ 2 * w (x i) ≤ (2 * ∫ (y : Space), ph m (↑k) (y - nuc A) ^ 2) * ∫ (x : XX N), ψ x ^ 2
  have a (i) : 0≤(∫ x,e i x)+c4⁻¹*∑ A,∑ m,∑ k:Fin 3,∫ x,ct (fun x=>ph m k (x-nuc A)) ψ i x^2*w (x i) := by
    have S := slice i wi (I i); rw [w1,mul_one] at S
    --> S : Integrable (fun x => (∫ (y : Space), e i (update x i y)) * w (x i)) volume ∧ ∫ (x : XX N), (∫ (y : Space), e i (update x i y)) * w (x i) = ∫ (x : XX N), e i x
    rw [←((HI.mk S.1 S.2).add ((HI.sum fun A=>HI.sum fun m=>HI.sum fun k=>HI.of ((p A m k).1 i)).mul c4⁻¹)).e]
    --> ⊢ 0 ≤ ∫ (x : XX N), (∫ (y : Space), e i (update x i y)) * w (x i) + c4⁻¹ * ∑ i_1, ∑ i_2, ∑ i_3, ct (fun x => ph i_2 (↑i_3) (x - nuc i_1)) ψ i x ^ 2 * w (x i)
    refine integral_nonneg fun x=>?_
    --> x : XX N
    --> ⊢ 0 x ≤ (∫ (y : Space), e i (update x i y)) * w (x i) + c4⁻¹ * ∑ i_1, ∑ i_2, ∑ i_3, ct (fun x => ph i_2 (↑i_3) (x - nuc i_1)) ψ i x ^ 2 * w (x i)
    have := mul_nonneg (onebody F (f:=fun y=>ψ (update x i y)) (h.comp (contDiff_update _ x i)) (c.up x i)) (w0 (x i))
    --> this : 0 ≤ ((∫ (x_1 : Space), gr (fun y => ψ (update x i y)) x_1 + (∑ A, UU (x_1 - nuc A)) * ψ (update x i x_1) ^ 2) + c4⁻¹ * ∑ A, ∑ m, ∑ k, (∫ (x_1 : Space), ph m (↑k) (x_1 - nuc A) * ψ (update x i x_1)) ^ 2) * w (x i)
    simpa only [e,gr,pdup h1,update_self,ct,add_mul,mul_assoc,Finset.sum_mul,Pi.zero_apply] using this
  have A := Finset.sum_nonneg (s:=Finset.univ) fun i _=>a i
  --> A : 0 ≤ ∑ i, ((∫ (x : XX N), e i x) + c4⁻¹ * ∑ A, ∑ m, ∑ k, ∫ (x : XX N), ct (fun x => ph m (↑k) (x - nuc A)) ψ i x ^ 2 * w (x i))
  rw [Finset.sum_add_distrib,←Finset.mul_sum] at A
  --> A : 0 ≤ (∑ x, ∫ (x_1 : XX N), e x x_1) + c4⁻¹ * ∑ i, …
  simp only [Finset.sum_comm (s:=(Finset.univ:Finset (Fin N)))] at A
  --> A : 0 ≤ (∑ x, ∫ (x_1 : XX N), e x x_1) + c4⁻¹ * ∑ x, ∑ x_1, ∑ y, ∑ x_2, ∫ (x_3 : XX N), ct (fun x_4 => ph x_1 (↑y) (x_4 - nuc x)) ψ x_2 x_3 ^ 2 * w (x_3 x_2)
  have B := mul_le_mul_of_nonneg_left (Finset.sum_le_sum (s:=Finset.univ) fun A _=>Finset.sum_le_sum (s:=Finset.univ) fun m _=>Finset.sum_le_sum (s:=Finset.univ) fun k _=>(p A m k).2) (inv_pos.2 c4p).le
  --> B : c4⁻¹ * ∑ i, ∑ i_1, ∑ i_2, ∑ i_3, ∫ (x : XX N), ct (fun x => ph i_1 (↑i_2) (x - nuc i)) ψ i_3 x ^ 2 * w (x i_3) ≤ c4⁻¹ * ∑ i, ∑ i_1, ∑ i_2, (2 * ∫ (y : Space), ph i_1 (↑i_2) (y - nuc i) ^ 2) * ∫ (x : XX N), ψ x ^ 2
  have B := B.trans_eq (c:=26*∑ k∈Finset.range 3,(nrm 0 k+3*nrm 1 k)) (by
    --> ⊢ c4⁻¹ * ∑ i, ∑ i_1, ∑ i_2, (2 * ∫ (y : Space), ph i_1 (↑i_2) (y - nuc i) ^ 2) * ∫ (x : XX N), ψ x ^ 2 = …
    simp only [((ph2 _ _).tr _).e,n]; have := c4p
    --> this : 0 < c4
    --> ⊢ c4⁻¹ * ∑ x, ∑ x, ∑ x_1, 2 * (c4 * nrm (lm x) ↑x_1) * 1 = 26 * ∑ k ∈ Finset.range 3, (nrm 0 k + 3 * nrm 1 k)
    simp [Fin.sum_univ_four,Fin.sum_univ_three,Finset.sum_range_succ,lm]; field_simp; /-> ⊢ 13 * 2 * (nrm 0 0 + nrm 0 1 + nrm 0 2 + (nrm 1 0 + nrm 1 1 + nrm 1 2) + (nrm 1 0 + nrm 1 1 + nrm 1 2) + (nrm 1 0 + nrm 1 1 + nrm 1 2)) = 26 * (nrm 0 0 + nrm 1 0 * 3 + (nrm 0 1 + nrm 1 1 * 3) + (nrm 0 2 + nrm 1 2 * 3)) -/ ring)
  --> B : … ≤ 26 * ∑ k ∈ Finset.range 3, (nrm 0 k + 3 * nrm 1 k)
  have T := (HI.sum fun i=>HI.of (I i)).add ((HI.mk c.sq.i n).mul (N*mu-13*sig/2))
  --> T : HI (fun x => ∑ i, e i x + (↑N * mu - 13 * sig / 2) * ψ x ^ 2) ((∑ i, ∫ (x : XX N), e i x) + (↑N * mu - 13 * sig / 2) * 1)
  have d : ∀ᵐ x:XX N,∀ i j,i≠j→x i≠x j := by
    simp only [ae_all_iff]; intro i j ne
    --> i j : Fin N;  ne : i ≠ j  ⊢ ∀ᵐ (a : XX N), a i ≠ a j
    have := Measure.addHaar_submodule (volume:Measure (XX N)) (LinearMap.eqLocus (LinearMap.proj i:XX N→ₗ[ℝ]Space) (LinearMap.proj j)) (fun h=>by
      --> h : (LinearMap.proj i).eqLocus (LinearMap.proj j) = ⊤  ⊢ False
      have := Submodule.eq_top_iff'.1 h (Pi.single j (bv 0))
      --> this : Pi.single j (bv 0) ∈ (LinearMap.proj i).eqLocus (LinearMap.proj j)
      have := congrArg (fun x:Space=>x 0) this
      --> this : ((LinearMap.proj i) (Pi.single j (bv 0))).ofLp 0 = ((LinearMap.proj j) (Pi.single j (bv 0))).ofLp 0
      simp [ne] at this)
    --> this : volume ↑((LinearMap.proj i).eqLocus (LinearMap.proj j)) = 0
    rw [ae_iff]; simp only [not_not]; /-> ⊢ volume {a | a i = a j} = 0 -/ exact this
  have d' : ∀ᵐ x:XX N,∀ i A,x i≠nuc A := by
    simp only [ae_all_iff]; /-> ⊢ ∀ (i : Fin N) (i_1 : Fin 13), ∀ᵐ (a : XX N), a i ≠ nuc i_1 -/ exact fun i A=>Measure.ae_eval_ne (fun _=>volume) i _
  have L := integral_mono_ae T.i ((kini h1 s (fun _=>1)).fun_add c.sq.pot) (by
    --> ⊢ (fun x => ∑ i, e i x + (↑N * mu - 13 * sig / 2) * ψ x ^ 2) ≤ᵐ[volume] fun i => kinetic (fun x => 1) ψ i + VV i * ψ i ^ 2
    filter_upwards [d,d'] with x d d'
    --> x : XX N;  d : ∀ (i j : Fin N), i ≠ j → x i ≠ x j;  d' : ∀ (i : Fin N) (A : Fin 13), x i ≠ nuc A
    --> ⊢ ∑ i, e i x + (↑N * mu - 13 * sig / 2) * ψ x ^ 2 ≤ kinetic (fun x => 1) ψ x + VV x * ψ x ^ 2
    choose q hq k using fun i=>pick F.f (x i) (d' i)
    --> q : Fin N → ℕ;  hq : ∀ (i : Fin N), q i < 4001
    --> k : ∀ (i : Fin N), mu + ∑ A, UU (x i - nuc A) ≤ vc (q i) (x i) ∨ ∑ A, UU (x i - nuc A) = 0 ∧ -13 * (ZZ 4000 (rr nn) / rr nn) - slf 4000 / 2 ≤ vc (q i) (x i)
    have o := ons F.f x q hq d d'
    --> o : ∑ i, vc (q i) (x i) - 13 * sig / 2 ≤ VV x
    have k : ∑ i,(mu+∑ A,UU (x i-nuc A))≤∑ i,vc (q i) (x i) := Finset.sum_le_sum fun i _=>by
      --> i : Fin N;  x✝ : i ∈ Finset.univ  ⊢ mu + ∑ A, UU (x i - nuc A) ≤ vc (q i) (x i)
      rcases k i with h|h
      --> h : mu + ∑ A, UU (x i - nuc A) ≤ vc (q i) (x i)
      · exact h
      --> h : ∑ A, UU (x i - nuc A) = 0 ∧ -13 * (ZZ 4000 (rr nn) / rr nn) - slf 4000 / 2 ≤ vc (q i) (x i)
      · linarith [h.1,h.2,F.o]
    simp [Finset.sum_add_distrib] at k
    --> k : ↑N * mu + ∑ x_1, ∑ A, UU (x x_1 - nuc A) ≤ ∑ i, vc (q i) (x i)
    simp only [e,kinetic,mul_one,Finset.sum_add_distrib,←Finset.sum_mul]
    --> ⊢ ∑ x_1, ∑ k, (fderiv ℝ ψ x) (Pi.single x_1 (EuclideanSpace.single k 1)) ^ 2 / 2 + (∑ i, ∑ A, UU (x i - nuc A)) * ψ x ^ 2 + (↑N * mu - 13 * sig / 2) * ψ x ^ 2 ≤ ∑ x_1, ∑ x_2, (fderiv ℝ ψ x) (Pi.single x_1 (EuclideanSpace.single x_2 1)) ^ 2 / 2 + VV x * ψ x ^ 2
    nlinarith only [o,k,sq_nonneg (ψ x)])
  --> L : ∫ (x : XX N), ∑ i, e i x + (↑N * mu - 13 * sig / 2) * ψ x ^ 2 ≤ ∫ (x : XX N), kinetic (fun x => 1) ψ x + VV x * ψ x ^ 2
  rw [T.e] at L
  --> L : (∑ i, ∫ (x : XX N), e i x) + (↑N * mu - 13 * sig / 2) * 1 ≤ …
  simp only [Particles.energy,pote]; /-> ⊢ … ≤ ∫ (x : Fin N → Space), kinetic (molecule N up nuclei).mass ψ x + VV x * ψ x ^ 2 -/ exact le_trans (by linarith) L
end
section
open Set Metric Function Filter Topology
section
variable {N:ℕ}
instance : (volume:Measure (XX N)).IsAddHaarMeasure := Measure.pi.isAddHaarMeasure _
instance : (volume:Measure (XX N)).IsNegInvariant := ⟨(measurePreserving_pi _ _ fun _:Fin N=>Measure.measurePreserving_neg (volume:Measure Space)).map_eq⟩
def mol (b g:XX N→ℝ) := convolution b g (ContinuousLinearMap.lsmul ℝ ℝ) volume
lemma exb {r:ℝ} (h:0<r) : ∃ b:XX N→ℝ,ContDiff ℝ (⊤:ℕ∞) b ∧ support b⊆ball 0 r ∧ (∀ x,0≤b x) ∧ ∫ x,b x=1 ∧ ∀ (σ:Equiv.Perm (Fin N)) x,b (x∘σ)=b x := by
  let b : ContDiffBump (0:Space) := ⟨r/2,r,by linarith,by linarith⟩
  refine ⟨fun x=>∏ i,b.normed volume (x i),contDiff_prod fun i _=>b.contDiff_normed.comp (by fun_prop),?_,fun x=>Finset.prod_nonneg fun _ _=>b.nonneg_normed _,?_,fun σ x=>Equiv.prod_comp σ fun i=>b.normed volume (x i)⟩
  --> ⊢ (support fun x => ∏ i, b.normed volume (x i)) ⊆ ball 0 r
  · intro x hx; rw [mem_ball_zero_iff,pi_norm_lt_iff h]; intro i
    --> x : XX N;  hx : x ∈ support fun x => ∏ i, b.normed volume (x i);  i : Fin N  ⊢ ‖x i‖ < r
    have : x i∈support (b.normed volume) := Finset.prod_ne_zero_iff.1 hx i (by simp)
    rwa [b.support_normed_eq,mem_ball_zero_iff] at this
  --> ⊢ ∫ (x : XX N), (fun x => ∏ i, b.normed volume (x i)) x = 1
  · rw [integral_fintype_prod_volume_eq_prod (fun _=>b.normed volume)]; /-> ⊢ ∏ i, ∫ (x : Space), b.normed volume x = 1 -/ simp [b.integral_normed]
lemma moll {up} {ψ:XX N→ℝ} (h:ContDiff ℝ 1 ψ) (s:HasCompactSupport ψ) (P:Pauli up ψ) (p:0<∫ x,ψ x^2) {B} (l:(molecule N up nuclei).energy ψ<B*∫ x,ψ x^2) :
    ∃ f,(molecule N up nuclei).IsState f ∧ (molecule N up nuclei).energy f<B := by
  choose b b1 b2 b3 b4 b5 using fun n:ℕ=>exb (N:=N) (r:=1/(n+1)) (by positivity)
  --> b : ℕ → XX N → ℝ;  b1 : ∀ (n : ℕ), ContDiff ℝ (↑⊤) (b n)
  --> b2 : ∀ (n : ℕ), support (b n) ⊆ ball 0 (1 / (↑n + 1));  b3 : ∀ (n : ℕ) (x : XX N), 0 ≤ b n x
  --> b4 : ∀ (n : ℕ), ∫ (x : XX N), b n x = 1
  --> b5 : ∀ (n : ℕ) (σ : Equiv.Perm (Fin N)) (x : Fin N → Space), b n (x ∘ ⇑σ) = b n x
  have b6 (n) : support (b n)⊆ball 0 1 := (b2 n).trans (ball_subset_ball (by rw [div_le_one (by positivity)]; /-> n : ℕ  ⊢ 1 ≤ ↑n + 1 -/ simp))
  have bs (n) : HasCompactSupport (b n) := .of_support_subset_isCompact (isCompact_closedBall 0 1) ((b6 n).trans ball_subset_closedBall)
  have ms (n) {g} (c:CC g) : ContDiff ℝ (⊤:ℕ∞) (mol (b n) g) := (bs n).contDiff_convolution_left _ (b1 n) c.c.locallyIntegrable
  have T {g W:XX N→ℝ} (c:CC g) (i:∀ f,CC f→Integrable fun x=>W x*f x) : Tendsto (fun n=>∫ x,W x*mol (b n) g x^2) atTop (𝓝 (∫ x,W x*g x^2)) := by
    obtain ⟨C,hC⟩ := c.s.exists_bound_of_continuous c.c
    --> C : ℝ;  hC : ∀ (x : XX N), ‖g x‖ ≤ C
    obtain ⟨R,R0,hR⟩ := c.s.exists_pos_le_norm
    --> R : ℝ;  R0 : 0 < R;  hR : ∀ (x : XX N), R ≤ ‖x‖ → g x = 0
    let d : ContDiffBump (0:XX N) := ⟨R+1,R+2,by linarith,by linarith⟩
    refine tendsto_integral_of_dominated_convergence _ (fun n=>(i _ (CC.sq ⟨(ms n c).continuous,(bs n).convolution _ c.s⟩)).1) ((i d ⟨d.continuous,d.hasCompactSupport⟩).norm.mul_const (C^2)) (fun n=>.of_forall fun x=>?_) (.of_forall fun x=>(Tendsto.pow ?_ 2).const_mul _)
    --> n : ℕ;  x : XX N  ⊢ ‖W x * mol (b n) g x ^ 2‖ ≤ ‖W x * ↑d x‖ * C ^ 2
    · by_cases m:‖x‖≤R+1
      --> m : ‖x‖ ≤ R + 1
      · have : dist (mol (b n) g x) 0≤C := dist_convolution_le ((norm_nonneg _).trans (hC 0)) (b6 n) (b3 n) (b4 n) c.i.1 fun y _=>by simpa using hC y
        rw [d.one_of_mem_closedBall (mem_closedBall_zero_iff.2 m),mul_one,norm_mul,norm_pow]; gcongr; /-> ⊢ ‖mol (b n) g x‖ ≤ C -/ simpa using this
      --> m : ¬‖x‖ ≤ R + 1
      · have : dist (mol (b n) g x) 0≤0 := dist_convolution_le le_rfl (b6 n) (b3 n) (b4 n) c.i.1 fun y k=>by
          --> y : XX N;  k : y ∈ ball x 1  ⊢ dist (g y) 0 ≤ 0
          rw [hR y (by rw [mem_ball_iff_norm'] at k; linarith [norm_sub_norm_le x y])]; /-> ⊢ dist 0 0 ≤ 0 -/ simp
        rw [dist_le_zero.1 this]; simp; /-> ⊢ 0 ≤ |W x| * |↑d x| * C ^ 2 -/ positivity
    --> x : XX N  ⊢ Tendsto (fun n => mol (b n) g x) atTop (𝓝 (g x))
    · exact convolution_tendsto_right (g:=fun _=>g) (k:=fun _=>x) (.of_forall b3) (.of_forall b4) (nhds_basis_ball.smallSets.tendsto_right_iff.2 fun e he=>((tendsto_one_div_add_atTop_nhds_zero_nat (𝕜:=ℝ)).eventually_lt_const he).mono fun n h=>(b2 n).trans (ball_subset_ball h.le)) (.of_forall fun _=>c.i.1) ((c.c.tendsto x).comp tendsto_snd) tendsto_const_nhds
  have c : CC ψ := ⟨h.continuous,s⟩
  have D (n x v) : fderiv ℝ (mol (b n) ψ) x v=mol (b n) (fun x=>fderiv ℝ ψ x v) x := by
    unfold mol; /-> ⊢ (fderiv ℝ (convolution (b n) ψ (ContinuousLinearMap.lsmul ℝ ℝ) volume) x) v = convolution (b n) (fun x => (fderiv ℝ ψ x) v) (ContinuousLinearMap.lsmul ℝ ℝ) volume x -/ rw [(s.hasFDerivAt_convolution_right _ (b1 n).continuous.locallyIntegrable h x).fderiv,convolution_precompR_apply _ (b1 n).continuous.locallyIntegrable (s.fderiv ℝ) (h.continuous_fderiv (by simp))]
  have E {f:XX N→ℝ} (h:ContDiff ℝ 1 f) (s:HasCompactSupport f) : (molecule N up nuclei).energy f=(∑ i,∑ k,1/2*∫ x,fderiv ℝ f x (Pi.single i (EuclideanSpace.single k 1))^2)+∫ x,VV x*f x^2 :=
    (((HI.sum fun i=>HI.sum fun k=>(HI.of (ccd h s (Pi.single i (EuclideanSpace.single k 1))).sq.i).mul (1/2)).add (.of (CC.sq ⟨h.continuous,s⟩).pot)).cg (fun x=>by rw [pote]; simp [kinetic,molecule,div_eq_inv_mul]) rfl).e
  have T1 {g:XX N→ℝ} (c:CC g) := T (W:=fun _=>1) c fun f h=>h.i.const_mul _
  --> T1 : ∀ {g : XX N → ℝ}, CC g → Tendsto (fun n => ∫ (x : XX N), 1 * mol (b n) g x ^ 2) atTop (𝓝 (∫ (x : XX N), 1 * g x ^ 2))
  simp only [one_mul] at T1
  --> T1 : ∀ {g : XX N → ℝ}, CC g → Tendsto (fun n => ∫ (x : XX N), mol (b n) g x ^ 2) atTop (𝓝 (∫ (x : XX N), g x ^ 2))
  have mc (n) : HasCompactSupport (mol (b n) ψ) := (bs n).convolution _ s
  have TE : Tendsto (fun n=>(molecule N up nuclei).energy (mol (b n) ψ)) atTop (𝓝 ((molecule N up nuclei).energy ψ)) := by
    simp only [E h s,fun n=>E ((ms n c).of_le (by simp)) (mc n),D]
    --> ⊢ Tendsto (fun n => (∑ x, ∑ x_1, 1 / 2 * ∫ (x_2 : XX N), mol (b n) (fun x_3 => (fderiv ℝ ψ x_3) (Pi.single x (EuclideanSpace.single x_1 1))) x_2 ^ 2) + ∫ (x : XX N), VV x * mol (b n) ψ x ^ 2) atTop (𝓝 ((∑ i, ∑ k, 1 / 2 * ∫ (x : XX N), (fderiv ℝ ψ x) (Pi.single i (EuclideanSpace.single k 1)) ^ 2) + ∫ (x : XX N), VV x * ψ x ^ 2))
    exact (tendsto_finset_sum _ fun i _=>tendsto_finset_sum _ fun k _=>(T1 (ccd h s _)).const_mul _).add (T c fun f h=>h.pot)
  obtain ⟨n,p,l⟩ := (((T1 c).eventually_const_lt p).and (TE.eventually_lt ((T1 c).const_mul B) l)).exists
  --> n : ℕ;  p : 0 < ∫ (x : XX N), mol (b n) ψ x ^ 2
  --> l : (molecule N up nuclei).energy (mol (b n) ψ) < B * ∫ (x : XX N), mol (b n) ψ x ^ 2
  have Q : Pauli up (mol (b n) ψ) := by
    intro i j ne e x
    --> i j : Fin N;  ne : i ≠ j;  e : ↑i < up ↔ ↑j < up;  x : Fin N → Space
    --> ⊢ mol (b n) ψ (x ∘ ⇑(Equiv.swap i j)) = -mol (b n) ψ x
    simp only [mol,convolution_def,ContinuousLinearMap.lsmul_apply,smul_eq_mul]
    --> ⊢ ∫ (t : XX N), b n t * ψ (x ∘ ⇑(Equiv.swap i j) - t) = -∫ (t : XX N), b n t * ψ (x - t)
    rw [←(volume_measurePreserving_piCongrLeft (fun _=>Space) (Equiv.swap i j)).symm.integral_comp',←integral_neg]; congr 1; funext y
    --> y : Fin N → Space
    --> ⊢ b n ((MeasurableEquiv.piCongrLeft (fun x => Space) (Equiv.swap i j)).symm y) * ψ (x ∘ ⇑(Equiv.swap i j) - (MeasurableEquiv.piCongrLeft (fun x => Space) (Equiv.swap i j)).symm y) = -(b n y * ψ (x - y))
    change b n (y∘Equiv.swap i j)*ψ ((x-y)∘Equiv.swap i j)=_
    --> ⊢ b n (y ∘ ⇑(Equiv.swap i j)) * ψ ((x - y) ∘ ⇑(Equiv.swap i j)) = -(b n y * ψ (x - y))
    rw [b5,P i j ne e]; /-> ⊢ b n y * -ψ (x - y) = -(b n y * ψ (x - y)) -/ ring
  have f1 := ms n c; have f2 := mc n
  --> f1 : ContDiff ℝ (↑⊤) (mol (b n) ψ);  f2 : HasCompactSupport (mol (b n) ψ)
  generalize mol (b n) ψ=f at *
  --> f : XX N → ℝ;  p : 0 < ∫ (x : XX N), f x ^ 2
  --> l : (molecule N up nuclei).energy f < B * ∫ (x : XX N), f x ^ 2;  Q : Pauli up f
  --> f1 : ContDiff ℝ (↑⊤) f;  f2 : HasCompactSupport f
  obtain ⟨t,ht⟩ : ∃ t:ℝ,t^2=(∫ x,f x^2)⁻¹ := ⟨_,Real.sq_sqrt (by positivity)⟩
  refine ⟨t • f,⟨f1.const_smul t,f2.mul_left (f:=fun _=>t),fun i j a b x=>by simp [Q i j a b x],by simp [mul_pow,integral_const_mul,ht,p.ne']⟩,?_⟩
  --> ⊢ (molecule N up nuclei).energy (t • f) < B
  refine lt_of_eq_of_lt ?_ ((inv_mul_lt_iff₀' p).2 l)
  --> ⊢ (molecule N up nuclei).energy (t • f) = (∫ (x : XX N), f x ^ 2)⁻¹ * (molecule N up nuclei).energy f
  rw [←ht]; unfold Particles.energy; rw [←integral_const_mul]; congr 1; funext x
  --> x : Fin N → Space
  --> ⊢ kinetic (molecule N up nuclei).mass (t • f) x + (molecule N up nuclei).potential x * (t • f) x ^ 2 = t ^ 2 * (kinetic (molecule N up nuclei).mass f x + (molecule N up nuclei).potential x * f x ^ 2)
  simp [kinetic,fderiv_const_smul (f1.differentiable (by simp) x),mul_pow,mul_div_assoc,←Finset.mul_sum]; /-> ⊢ t ^ 2 * ∑ i, ∑ i_1, (fderiv ℝ f x) (Pi.single i (EuclideanSpace.single i_1 1)) ^ 2 / (2 * (molecule N up nuclei).mass i) + (molecule N up nuclei).potential x * (t ^ 2 * f x ^ 2) = t ^ 2 * (∑ i, ∑ k, (fderiv ℝ f x) (Pi.single i (EuclideanSpace.single k 1)) ^ 2 / (2 * (molecule N up nuclei).mass i) + …) -/ ring
def I2 (f g:Space→ℝ) := ∫ p:Space×Space,1/‖p.1-p.2‖*(f p.1*g p.2)
lemma ccp {f:Fin N→Space→ℝ} (h:∀ i,CC (f i)) : CC fun x:XX N=>∏ i,f i (x i) :=
  ⟨continuous_finset_prod _ fun i _=>(h i).c.comp (continuous_apply i),.of_support_subset_isCompact (isCompact_univ_pi fun i=>(h i).s) fun x hx i _=>subset_tsupport _ (Finset.prod_ne_zero_iff.1 hx i (by simp))⟩
lemma I2i {f g:Space→ℝ} (a:CC f) (b:CC g) : HI (fun p:Space×Space=>1/‖p.1-p.2‖*(f p.1*g p.2)) (I2 f g) := by
  refine .of (((volume_preserving_finTwoArrow Space).integrable_comp_emb (MeasurableEquiv.measurableEmbedding _)).1 ?_)
  --> ⊢ Integrable ((fun p => 1 / ‖p.1 - p.2‖ * (f p.1 * g p.2)) ∘ ⇑MeasurableEquiv.finTwoArrow) volume
  simpa [comp_def] using (ccp (f:=![f,g]) (by simp [Fin.forall_fin_two,a,b])).cou3 0 1
lemma two (f:Fin N→Space→ℝ) {i j:Fin N} (n:i≠j) : ∫ x:XX N,1/‖x i-x j‖*∏ k,f k (x k)=I2 (f i) (f j)*∏ k:{k // k≠i ∧ k≠j},∫ y,f k y := by
  let K := {k // k≠i ∧ k≠j}
  let e : Fin 2⊕K≃Fin N := Equiv.ofBijective (Sum.elim ![i,j] Subtype.val) ⟨Injective.sumElim (by intro a b; fin_cases a <;> fin_cases b <;> simp [n,n.symm]) Subtype.val_injective (by intro a b; fin_cases a; exacts [b.2.1.symm,b.2.2.symm]),fun k=>by
    --> k : Fin N  ⊢ ∃ a, Sum.elim ![i, j] Subtype.val a = k
    by_cases a:k=i; exact ⟨.inl 0,a.symm⟩; by_cases b:k=j; exact ⟨.inl 1,b.symm⟩; /-> a : ¬k = i;  b : ¬k = j -/ exact ⟨.inr ⟨k,a,b⟩,rfl⟩⟩
  rw [I2,←(volume_preserving_finTwoArrow Space).integral_comp',←integral_fintype_prod_volume_eq_prod (fun k:K=>f k),←integral_prod_mul,←Measure.volume_eq_prod,←(volume_measurePreserving_sumPiEquivProdPi (fun _:Fin 2⊕K=>Space)).integral_comp',←(volume_measurePreserving_piCongrLeft (fun _=>Space) e).symm.integral_comp']
  congr 1; funext x
  --> x : XX N  ⊢ (long)
  rw [←e.prod_comp,Fintype.prod_sum_type,Fin.prod_univ_two,←mul_assoc]; rfl
lemma slater (up:ℕ) (i0:Fin N) (φ:Fin N→Space→ℝ) (h:∀ a,ContDiff ℝ 1 (φ a)) (s:∀ a,CC (φ a))
    (o:∀ a b,(a.1<up↔b.1<up)→∫ x,φ a x*φ b x=if a=b then 1 else 0) {B}
    (l:(∑ a,∑ k,1/2*∫ x,pd k (φ a) x^2)+(1/2*(∑ a,∑ b,(I2 (φ a ·^2) (φ b ·^2)-if (a.1<up↔b.1<up) then I2 (fun x=>φ a x*φ b x) (fun x=>φ a x*φ b x) else 0))-18*(∑ a,∑ A,∫ x,φ a x^2/‖x-nuc A‖)+162*NR)<B) :
    ∃ f,(molecule N up nuclei).IsState f ∧ (molecule N up nuclei).energy f<B := by
  let G (σ:Equiv.Perm (Fin N)) := ∀ i,(σ i).1<up↔i.1<up
  let c (σ:Equiv.Perm (Fin N)) : ℝ := if G σ then ((σ.sign:ℤ):ℝ) else 0
  have cG {σ} (h:c σ≠0) : G σ := by by_contra n; /-> n : ¬G σ  ⊢ False -/ exact h (if_neg n)
  have cs (σ) {i j:Fin N} (n:i≠j) (e:i.1<up↔j.1<up) : c (σ*Equiv.swap i j)= -c σ := by
    have z (k) : (Equiv.swap i j k).1<up↔k.1<up := by rw [Equiv.swap_apply_def]; /-> ⊢ ↑(if k = i then j else if k = j then i else k) < up ↔ ↑k < up -/ grind
    have : G (σ*Equiv.swap i j)↔G σ := ⟨fun h k=>by simpa [z] using h (Equiv.swap i j k),fun h k=>(h _).trans (z k)⟩
    simp only [c,this]; /-> ⊢ (if G σ then ↑↑(Equiv.Perm.sign (σ * Equiv.swap i j)) else 0) = -if G σ then ↑↑(Equiv.Perm.sign σ) else 0 -/ split_ifs <;> simp [n]
  let Z := ∑ σ,c σ^2
  have Z0 : 0<Z := Finset.sum_pos' (fun _ _=>sq_nonneg _) ⟨1,by simp,by simp [c,G]⟩
  have oo {σ τ} (a:c σ≠0) (b:c τ≠0) {k} (h:∫ x,φ (σ k) x*φ (τ k) x≠0) : τ k=σ k := by
    rw [o _ _ ((cG a k).trans (cG b k).symm)] at h; by_contra n; /-> h : (if σ k = τ k then 1 else 0) ≠ 0;  n : ¬τ k = σ k  ⊢ False -/ exact h (if_neg (Ne.symm n))
  have o1 (a) : ∫ x,φ a x*φ a x=1 := by simpa using o a a Iff.rfl
  clear_value c
  let ψ (x:XX N) := ∑ σ,c σ*∏ k,φ (σ k) (x k)
  let Q (i) (g:Fin N→Space→ℝ) (x:XX N) := ∑ σ,c σ*(g (σ i) (x i)*∏ k∈Finset.univ.erase i,φ (σ k) (x k))
  have Qφ (i x) : Q i φ x=ψ x := Finset.sum_congr rfl fun σ _=>congrArg _ (Finset.mul_prod_erase _ (fun k=>φ (σ k) (x k)) (by simp))
  have pe (σ τ:Equiv.Perm (Fin N)) (i) (h:∀ k,k≠i→τ k=σ k) : τ=σ := by
    obtain ⟨m,hm⟩ := τ.surjective (σ i)
    --> m : Fin N;  hm : τ m = σ i
    have : m=i := by by_contra n; /-> n : ¬m = i  ⊢ False -/ exact n (σ.injective ((h m n).symm.trans hm))
    subst this; apply Equiv.ext; intro k; by_cases e:k=m; rwa [e]; /-> h : ∀ (k : Fin N), k ≠ m → τ k = σ k;  hm : τ m = σ m;  k : Fin N;  e : ¬k = m  ⊢ τ k = σ k -/ exact h k e
  have one (i) (f g:Fin N→Space→ℝ) (I:∀ a b,Integrable fun x=>f a x*g b x) : HI (fun x=>Q i f x*Q i g x) (∑ σ,c σ^2*∫ x,f (σ i) x*g (σ i) x) := by
    have t (σ τ:Equiv.Perm (Fin N)) : HI (fun x:XX N=>(f (σ i) (x i)*g (τ i) (x i))*∏ k∈Finset.univ.erase i,φ (σ k) (x k)*φ (τ k) (x k)) ((∫ x,f (σ i) x*g (τ i) x)*∏ k∈Finset.univ.erase i,∫ x,φ (σ k) x*φ (τ k) x) := by
      let F (k y) := if k=i then f (σ i) y*g (τ i) y else φ (σ k) y*φ (τ k) y
      refine (HI.mk (Integrable.fintype_prod (f:=F) fun k=>?_) (integral_fintype_prod_volume_eq_prod F)).cg (fun x=>?_) ?_
      --> k : Fin N  ⊢ Integrable (F k) volume
      · by_cases e:k=i <;> simp only [F,e,if_true,if_false]; /-> e : k = i  ⊢ Integrable (fun y => f (σ i) y * g (τ i) y) volume -/ exacts [I _ _,((s _).mul (s _).c).i]
      --> x : Fin N → Space
      --> ⊢ ∏ i, F i (x i) = f (σ i) (x i) * g (τ i) (x i) * ∏ k ∈ Finset.univ.erase i, φ (σ k) (x k) * φ (τ k) (x k)
      all_goals
        rw [←Finset.mul_prod_erase _ _ (Finset.mem_univ i)]
        exact congrArg₂ _ (by simp [F]) (Finset.prod_congr rfl fun k h=>by simp [F,Finset.ne_of_mem_erase h])
    refine (HI.sum fun σ=>HI.sum fun τ=>(t σ τ).mul (c σ*c τ)).cg (fun x=>?_) (Finset.sum_congr rfl fun σ _=>?_)
    --> x : XX N
    --> ⊢ ∑ i_1, ∑ i_2, c i_1 * c i_2 * (f (i_1 i) (x i) * g (i_2 i) (x i) * ∏ k ∈ Finset.univ.erase i, φ (i_1 k) (x k) * φ (i_2 k) (x k)) = Q i f x * Q i g x
    · simp only [Q,Finset.sum_mul_sum,Finset.prod_mul_distrib]; congr! 2; /-> x✝¹ : Equiv.Perm (Fin N);  a✝¹ : x✝¹ ∈ Finset.univ;  x✝ : Equiv.Perm (Fin N);  a✝ : x✝ ∈ Finset.univ  ⊢ c x✝¹ * c x✝ * (f (x✝¹ i) (x i) * g (x✝ i) (x i) * ((∏ x_1 ∈ Finset.univ.erase i, φ (x✝¹ x_1) (x x_1)) * ∏ x_1 ∈ Finset.univ.erase i, φ (x✝ x_1) (x x_1))) = c x✝¹ * (f (x✝¹ i) (x i) * ∏ k ∈ Finset.univ.erase i, φ (x✝¹ k) (x k)) * (c x✝ * (g (x✝ i) (x i) * ∏ k ∈ Finset.univ.erase i, φ (x✝ k) (x k))) -/ ring
    --> σ : Equiv.Perm (Fin N);  x✝ : σ ∈ Finset.univ
    --> ⊢ ∑ i_1, c σ * c i_1 * ((∫ (x : Space), f (σ i) x * g (i_1 i) x) * ∏ k ∈ Finset.univ.erase i, ∫ (x : Space), φ (σ k) x * φ (i_1 k) x) = …
    · rw [Fintype.sum_eq_single σ]; /-> ⊢ c σ * c σ * ((∫ (x : Space), f (σ i) x * g (σ i) x) * ∏ k ∈ Finset.univ.erase i, ∫ (x : Space), φ (σ k) x * φ (σ k) x) = … -/ simp [o1,sq]
      --> ⊢ ∀ (x : Equiv.Perm (Fin N)), x ≠ σ → c σ * c x * ((∫ (x_1 : Space), f (σ i) x_1 * g (x i) x_1) * ∏ k ∈ Finset.univ.erase i, ∫ (x_1 : Space), φ (σ k) x_1 * φ (x k) x_1) = 0
      intro τ n; by_contra z; simp only [mul_eq_zero,not_or] at z
      --> τ : Equiv.Perm (Fin N);  n : τ ≠ σ
      --> z : (¬c σ = 0 ∧ ¬c τ = 0) ∧ ¬∫ (x : Space), f (σ i) x * g (τ i) x = 0 ∧ ¬∏ k ∈ Finset.univ.erase i, ∫ (x : Space), φ (σ k) x * φ (τ k) x = 0
      --> ⊢ False
      exact n (pe _ _ i fun k h=>oo z.1.1 z.1.2 (Finset.prod_ne_zero_iff.1 z.2.2 k (by simp [h])))
  let J (a b:Fin N) := I2 (φ a ·^2) (φ b ·^2)-if (a.1<up↔b.1<up) then I2 (fun x=>φ a x*φ b x) (fun x=>φ a x*φ b x) else 0
  have tw (i j) : HI (fun x:XX N=>1/‖x i-x j‖*ψ x^2) (∑ σ,c σ^2*J (σ i) (σ j)) := by
    by_cases n:i=j
    --> n : i = j
    · constructor <;> simp [n,J,sq]
    --> n : ¬i = j
    refine (HI.sum fun σ:Equiv.Perm (Fin N)=>HI.sum fun τ:Equiv.Perm (Fin N)=>(HI.mk ((ccp fun k=>(s (σ k)).mul (s (τ k)).c).cou3 i j) (two (fun k x=>φ (σ k) x*φ (τ k) x) n)).mul (c σ*c τ)).cg (fun x=>?_) (Finset.sum_congr rfl fun σ _=>?_)
    --> x : XX N
    --> ⊢ ∑ i_1, ∑ i_2, c i_1 * c i_2 * (1 / ‖x i - x j‖ * ∏ i, φ (i_1 i) (x i) * φ (i_2 i) (x i)) = 1 / ‖x i - x j‖ * ψ x ^ 2
    · simp only [ψ,sq,Finset.sum_mul_sum,Finset.prod_mul_distrib]; simp only [Finset.mul_sum]; congr! 2; /-> x✝¹ : Equiv.Perm (Fin N);  a✝¹ : x✝¹ ∈ Finset.univ;  x✝ : Equiv.Perm (Fin N);  a✝ : x✝ ∈ Finset.univ  ⊢ c x✝¹ * c x✝ * (1 / ‖x i - x j‖ * ((∏ x_1, φ (x✝¹ x_1) (x x_1)) * ∏ x_1, φ (x✝ x_1) (x x_1))) = 1 / ‖x i - x j‖ * ((c x✝¹ * ∏ k, φ (x✝¹ k) (x k)) * (c x✝ * ∏ k, φ (x✝ k) (x k))) -/ ring
    --> σ : Equiv.Perm (Fin N);  x✝ : σ ∈ Finset.univ
    --> ⊢ ∑ i_1, c σ * c i_1 * ((I2 (fun x => φ (σ i) x * φ (i_1 i) x) fun x => φ (σ j) x * φ (i_1 j) x) * ∏ k, ∫ (y : Space), φ (σ ↑k) y * φ (i_1 ↑k) y) = c σ ^ 2 * J (σ i) (σ j)
    by_cases z:c σ=0
    --> z : c σ = 0
    · simp [z]
    --> z : ¬c σ = 0
    rw [Fintype.sum_eq_add σ (σ*Equiv.swap i j) (by simp [n])]
    --> ⊢ c σ * c σ * ((I2 (fun x => φ (σ i) x * φ (σ i) x) fun x => φ (σ j) x * φ (σ j) x) * ∏ k, ∫ (y : Space), φ (σ ↑k) y * φ (σ ↑k) y) + c σ * c (σ * Equiv.swap i j) * ((I2 (fun x => φ (σ i) x * φ ((σ * Equiv.swap i j) i) x) fun x => φ (σ j) x * φ ((σ * Equiv.swap i j) j) x) * ∏ k, ∫ (y : Space), φ (σ ↑k) y * φ ((σ * Equiv.swap i j) ↑k) y) = c σ ^ 2 * J (σ i) (σ j)
    · have e (k:{k // k≠i ∧ k≠j}) := Equiv.swap_apply_of_ne_of_ne k.2.1 k.2.2
      --> e : ∀ (k : { k // k ≠ i ∧ k ≠ j }), (Equiv.swap i j) ↑k = ↑k
      simp only [Equiv.Perm.mul_apply,e,o1,Finset.prod_const_one,Equiv.swap_apply_left,Equiv.swap_apply_right,J,cG z i,cG z j,sq,mul_comm (φ (σ j) _) (φ (σ i) _)]
      --> ⊢ c σ * c σ * (… * 1) + c σ * c (σ * Equiv.swap i j) * ((I2 (fun x => φ (σ i) x * φ (σ j) x) fun x => φ (σ i) x * φ (σ j) x) * 1) = c σ * c σ * ((I2 (fun x => φ (σ i) x * φ (σ i) x) fun x => φ (σ j) x * φ (σ j) x) - if ↑i < up ↔ ↑j < up then I2 (fun x => φ (σ i) x * φ (σ j) x) fun x => φ (σ i) x * φ (σ j) x else 0)
      split_ifs with e
      --> e : ↑i < up ↔ ↑j < up  ⊢ … = c σ * c σ * (… - …)
      · rw [cs σ n e]; /-> ⊢ … + c σ * -c σ * … = … -/ ring
      --> e : ¬(↑i < up ↔ ↑j < up)  ⊢ … = c σ * c σ * (… - 0)
      · rw [show c (σ*Equiv.swap i j)=0 by by_contra k; exact e (by simpa [cG z j] using (cG k i).symm)]; /-> ⊢ … + c σ * 0 * … = … -/ ring
    --> ⊢ ∀ (x : Equiv.Perm (Fin N)), x ≠ σ ∧ x ≠ σ * Equiv.swap i j → c σ * c x * ((I2 (fun x_1 => φ (σ i) x_1 * φ (x i) x_1) fun x_1 => φ (σ j) x_1 * φ (x j) x_1) * ∏ k, ∫ (y : Space), φ (σ ↑k) y * φ (x ↑k) y) = 0
    · intro τ m; by_contra z; simp only [mul_eq_zero,not_or] at z
      --> τ : Equiv.Perm (Fin N);  m : τ ≠ σ ∧ τ ≠ σ * Equiv.swap i j
      --> z : (¬c σ = 0 ∧ ¬c τ = 0) ∧ ¬(I2 (fun x => φ (σ i) x * φ (τ i) x) fun x => φ (σ j) x * φ (τ j) x) = 0 ∧ ¬∏ k, ∫ (y : Space), φ (σ ↑k) y * φ (τ ↑k) y = 0
      --> ⊢ False
      have e (k a b) : τ k=σ k := oo z.1.1 z.1.2 (Finset.prod_ne_zero_iff.1 z.2.2 ⟨k,a,b⟩ (by simp))
      obtain ⟨k,hk⟩ := τ.surjective (σ i)
      --> k : Fin N;  hk : τ k = σ i
      by_cases a:k=i
      --> a : k = i
      · subst a; /-> n : ¬k = j;  m : τ ≠ σ ∧ τ ≠ σ * Equiv.swap k j;  z : (¬c σ = 0 ∧ ¬c τ = 0) ∧ ¬(I2 (fun x => φ (σ k) x * φ (τ k) x) fun x => φ (σ j) x * φ (τ j) x) = 0 ∧ ¬∏ k_1, ∫ (y : Space), φ (σ ↑k_1) y * φ (τ ↑k_1) y = 0;  e : ∀ (k_1 : Fin N), k_1 ≠ k → k_1 ≠ j → τ k_1 = σ k_1;  hk : τ k = σ k -/ exact m.1 (pe _ _ j fun p b=>by by_cases a:p=k; rwa [a]; /-> p : Fin N;  b : p ≠ j;  a : ¬p = k  ⊢ τ p = σ p -/ exact e p a b)
      --> a : ¬k = i
      by_cases b:k=j
      --> b : k = j
      · subst b; /-> n : ¬i = k;  m : τ ≠ σ ∧ τ ≠ σ * Equiv.swap i k;  z : (¬c σ = 0 ∧ ¬c τ = 0) ∧ ¬(I2 (fun x => φ (σ i) x * φ (τ i) x) fun x => φ (σ k) x * φ (τ k) x) = 0 ∧ ¬∏ k_1, ∫ (y : Space), φ (σ ↑k_1) y * φ (τ ↑k_1) y = 0;  e : ∀ (k_1 : Fin N), k_1 ≠ i → k_1 ≠ k → τ k_1 = σ k_1 -/ exact m.2 (pe _ _ i fun p a=>by by_cases b:p=k; simp [b,hk]; /-> p : Fin N;  a : p ≠ i;  b : ¬p = k  ⊢ τ p = (σ * Equiv.swap i k) p -/ simp [e p a b,Equiv.swap_apply_of_ne_of_ne a b])
      --> b : ¬k = j
      exact a (σ.injective ((e k a b).symm.trans hk))
  have nm : HI (fun x=>ψ x^2) Z := (one i0 φ φ fun a b=>((s a).mul (s b).c).i).cg (by simp [Qφ,sq]) (by simp [o1,Z])
  have D (i k x) : fderiv ℝ ψ x (Pi.single i (EuclideanSpace.single k 1))=Q i (fun a=>pd k (φ a)) x := by
    have : HasFDerivAt ψ _ x := HasFDerivAt.fun_sum fun (σ:Equiv.Perm (Fin N)) _=>(HasFDerivAt.finset_prod (u:=Finset.univ) fun j _=>((h (σ j)).differentiable (by simp) (x j)).hasFDerivAt.comp x (hasFDerivAt_apply (𝕜:=ℝ) j x)).const_mul (c σ)
    --> this : HasFDerivAt ψ (∑ i, c i • ∑ i_1, (∏ j ∈ Finset.univ.erase i_1, φ (i j) (x j)) • fderiv ℝ (φ (i i_1)) (x i_1) ∘SL ContinuousLinearMap.proj i_1) x
    rw [this.fderiv,ContinuousLinearMap.sum_apply]; refine Finset.sum_congr rfl fun σ _=>?_
    --> σ : Equiv.Perm (Fin N);  x✝ : σ ∈ Finset.univ
    --> ⊢ (c σ • ∑ i, (∏ j ∈ Finset.univ.erase i, φ (σ j) (x j)) • fderiv ℝ (φ (σ i)) (x i) ∘SL ContinuousLinearMap.proj i) … = c σ * ((fun a => pd k (φ a)) (σ i) (x i) * ∏ k ∈ Finset.univ.erase i, φ (σ k) (x k))
    rw [ContinuousLinearMap.smul_apply,ContinuousLinearMap.sum_apply,Fintype.sum_eq_single i (fun j n=>by simp [n])]; /-> ⊢ c σ • ((∏ j ∈ Finset.univ.erase i, φ (σ j) (x j)) • fderiv ℝ (φ (σ i)) (x i) ∘SL ContinuousLinearMap.proj i) (Pi.single i (EuclideanSpace.single k 1)) = c σ * ((fun a => pd k (φ a)) (σ i) (x i) * ∏ k ∈ Finset.univ.erase i, φ (σ k) (x k)) -/ simp [pd,mul_comm]
  have K (i k) := one i (fun a=>pd k (φ a)) (fun a=>pd k (φ a)) fun a b=>((ccd (h a) (s a).s _).mul (ccd (h b) (s b).s _).c).i
  --> K : ∀ (i : Fin N) (k : Fin 3), HI (fun x => Q i (fun a => pd k (φ a)) x * Q i (fun a => pd k (φ a)) x) (∑ σ, c σ ^ 2 * ∫ (x : Space), pd k (φ (σ i)) x * pd k (φ (σ i)) x)
  have V (i A) : HI (fun x:XX N=>1/‖x i-nuc A‖*ψ x^2) (∑ σ,c σ^2*∫ x,φ (σ i) x^2/‖x-nuc A‖) := by
    refine (one i (fun a x=>φ a x/‖x-nuc A‖) φ fun a b=>by simpa only [div_mul_eq_mul_div] using ((s a).mul (s b).c).cou1 (nuc A)).cg (fun x=>?_) (by simp only [sq,div_mul_eq_mul_div])
    --> x : XX N  ⊢ Q i (fun a x => φ a x / ‖x - nuc A‖) x * Q i φ x = 1 / ‖x i - nuc A‖ * ψ x ^ 2
    rw [←Qφ i,sq,←mul_assoc]; congr 1; simp only [Q,Finset.mul_sum]; congr! 1; /-> x✝ : Equiv.Perm (Fin N);  a✝ : x✝ ∈ Finset.univ  ⊢ c x✝ * (φ (x✝ i) (x i) / ‖x i - nuc A‖ * ∏ k ∈ Finset.univ.erase i, φ (x✝ k) (x k)) = 1 / ‖x i - nuc A‖ * (c x✝ * (φ (x✝ i) (x i) * ∏ k ∈ Finset.univ.erase i, φ (x✝ k) (x k))) -/ ring
  have av {f:Fin N→XX N→ℝ} (g:Fin N→ℝ) (h:∀ i,HI (f i) (∑ σ,c σ^2*g (σ i))) : HI (fun x=>∑ i,f i x) (Z*∑ a,g a) := (HI.sum h).cg (fun _=>rfl) (by
    --> f : Fin N → XX N → ℝ;  g : Fin N → ℝ;  h : ∀ (i : Fin N), HI (f i) (∑ σ, c σ ^ 2 * g (σ i))
    --> ⊢ ∑ i, ∑ σ, c σ ^ 2 * g (σ i) = Z * ∑ a, g a
    rw [Finset.sum_comm,Finset.sum_mul]; /-> ⊢ ∑ y, ∑ x, c y ^ 2 * g (y x) = ∑ i, c i ^ 2 * ∑ a, g a -/ simp only [←Finset.mul_sum,Equiv.sum_comp])
  have K' := HI.sum fun k=>(av (fun a=>∫ x,pd k (φ a) x*pd k (φ a) x) (K · k)).mul (1/2)
  --> K' : HI (fun x => ∑ i, 1 / 2 * ∑ i_1, Q i_1 (fun a => pd i (φ a)) x * Q i_1 (fun a => pd i (φ a)) x) (∑ i, 1 / 2 * (Z * ∑ a, ∫ (x : Space), pd i (φ a) x * pd i (φ a) x))
  have V' := HI.sum fun A=>av (fun a=>∫ x,φ a x^2/‖x-nuc A‖) (V · A)
  --> V' : HI (fun x => ∑ i, ∑ i_1, 1 / ‖x i_1 - nuc i‖ * ψ x ^ 2) (∑ i, Z * ∑ a, ∫ (x : Space), φ a x ^ 2 / ‖x - nuc i‖)
  have J' := (HI.sum fun i=>HI.sum (tw i)).cg (b:=Z*∑ a,∑ b,J a b) (fun _=>rfl) (by
    --> ⊢ ∑ i, ∑ i_1, ∑ σ, c σ ^ 2 * J (σ i) (σ i_1) = Z * ∑ a, ∑ b, J a b
    rw [Finset.sum_comm_cycle,Finset.sum_mul]; simp only [←Finset.mul_sum,Equiv.sum_comp]
    --> ⊢ ∑ x, c x ^ 2 * ∑ i, ∑ i_1, J (x i) i_1 = ∑ i, c i ^ 2 * ∑ a, ∑ b, J a b
    exact Finset.sum_congr rfl fun σ _=>congrArg _ (Equiv.sum_comp σ fun a=>∑ b,J a b))
  --> J' : HI (fun x => ∑ i, ∑ i_1, 1 / ‖x i - x i_1‖ * ψ x ^ 2) (Z * ∑ a, ∑ b, J a b)
  refine moll (ψ:=ψ) (ContDiff.sum fun σ _=>contDiff_const.mul (contDiff_prod fun k _=>(h _).comp (by fun_prop))) ?_ ?_ (by rwa [nm.e]) ?_
  --> ⊢ HasCompactSupport ψ
  · convert HasCompactSupport.finset_sum (s:=Finset.univ) (fun (σ:Equiv.Perm (Fin N)) _=>(ccp fun k=>s (σ k)).s.mul_left (f:=fun _=>c σ)) using 1
    --> ⊢ Real.instZero = Real.instAddCommMonoid.toAddZeroClass.toZero
    all_goals first | (funext x; simp [ψ]) | rfl
  --> ⊢ Pauli up ψ
  · intro i j n e x; simp only [ψ]
    --> i j : Fin N;  n : i ≠ j;  e : ↑i < up ↔ ↑j < up;  x : Fin N → Space
    --> ⊢ ∑ σ, c σ * ∏ k, φ (σ k) ((x ∘ ⇑(Equiv.swap i j)) k) = -∑ σ, c σ * ∏ k, φ (σ k) (x k)
    rw [←Equiv.sum_comp (Equiv.mulRight (Equiv.swap i j)),←Finset.sum_neg_distrib]; refine Finset.sum_congr rfl fun σ _=>?_
    --> σ : Equiv.Perm (Fin N);  x✝ : σ ∈ Finset.univ
    --> ⊢ c ((Equiv.mulRight (Equiv.swap i j)) σ) * ∏ k, φ (((Equiv.mulRight (Equiv.swap i j)) σ) k) ((x ∘ ⇑(Equiv.swap i j)) k) = -(c σ * ∏ k, φ (σ k) (x k))
    rw [←Equiv.prod_comp (Equiv.swap i j) fun k=>φ (σ k) (x k)]; /-> ⊢ … = -(c σ * ∏ i_1, φ (σ ((Equiv.swap i j) i_1)) (x ((Equiv.swap i j) i_1))) -/ simp [cs σ n e]
  --> ⊢ (molecule N up nuclei).energy ψ < B * ∫ (x : XX N), ψ x ^ 2
  · rw [nm.e]; refine lt_of_eq_of_lt ((K'.add (((J'.mul (1/2)).sub (V'.mul 18)).add (nm.mul (162*NR)))).cg (fun x=>?_) ?_).e (mul_lt_mul_of_pos_right l Z0)
    --> x : XX N
    --> ⊢ ∑ i, 1 / 2 * ∑ i_1, Q i_1 (fun a => pd i (φ a)) x * Q i_1 (fun a => pd i (φ a)) x + (1 / 2 * ∑ i, ∑ i_1, 1 / ‖x i - x i_1‖ * ψ x ^ 2 - 18 * ∑ i, ∑ i_1, 1 / ‖x i_1 - nuc i‖ * ψ x ^ 2 + 162 * NR * ψ x ^ 2) = kinetic (molecule N up nuclei).mass ψ x + (molecule N up nuclei).potential x * ψ x ^ 2
    · rw [pote]; simp only [kinetic,molecule,D,VV,←Finset.mul_sum,←Finset.sum_mul,←Finset.sum_div,←sq]
      --> ⊢ 1 / 2 * ∑ i, ∑ x_1, Q x_1 (fun a => pd i (φ a)) x ^ 2 + (1 / 2 * ((∑ i, ∑ i_1, 1 / ‖x i - x i_1‖) * ψ x ^ 2) - 18 * ((∑ i, ∑ i_1, 1 / ‖x i_1 - nuc i‖) * ψ x ^ 2) + 162 * NR * ψ x ^ 2) = (∑ i, ∑ i_1, Q i (fun a => pd i_1 (φ a)) x ^ 2) / (2 * 1) + ((∑ i, ∑ j, 1 / ‖x i - x j‖) / 2 - 18 * ∑ i, ∑ A, 1 / ‖x i - nuc A‖ + 162 * NR) * ψ x ^ 2
      rw [Finset.sum_comm (s:=(Finset.univ:Finset (Fin 3))),Finset.sum_comm (s:=(Finset.univ:Finset (Fin 13)))]; /-> ⊢ 1 / 2 * ∑ y, ∑ x_1, Q y (fun a => pd x_1 (φ a)) x ^ 2 + (… - 18 * ((∑ y, ∑ x_1, 1 / ‖x y - nuc x_1‖) * ψ x ^ 2) + 162 * NR * ψ x ^ 2) = … -/ ring
    · simp only [←Finset.mul_sum,←sq,J]
      rw [Finset.sum_comm (s:=(Finset.univ:Finset (Fin 3))),Finset.sum_comm (s:=(Finset.univ:Finset (Fin 13)))]; ring
end
lemma cluster (χ:Fin 9→Space→ℝ) (h:∀ a,ContDiff ℝ 1 (χ a)) (s:∀ a,CC (χ a)) (z:∀ a x,3.55≤‖x‖→χ a x=0)
    (o:∀ a b,∫ x,χ a x*χ b x=if a=b then 1 else 0) (nw:∀ c:Space,3.55≤‖c‖→∫ x,(∑ a,χ a x^2)/‖x-c‖=9/‖c‖) {B}
    (l:13*(2*(∑ a,∑ k,1/2*∫ x,pd k (χ a) x^2)-36*(∫ x,(∑ a,χ a x^2)/‖x‖)+∑ a,∑ b,(2*I2 (χ a ·^2) (χ b ·^2)-I2 (fun x=>χ a x*χ b x) (fun x=>χ a x*χ b x)))<B) :
    ∃ f,(molecule 234 117 nuclei).IsState f ∧ (molecule 234 117 nuclei).energy f<B := by
  obtain ⟨e,sp⟩ : ∃ e:Fin 2×Fin 13×Fin 9≃Fin 234,∀ p q,((e p).1<117↔(e q).1<117)↔p.1=q.1 :=
    ⟨((Equiv.refl _).prodCongr finProdFinEquiv).trans (finProdFinEquiv (m:=2) (n:=13*9)),fun p q=>by
      --> p q : Fin 2 × Fin 13 × Fin 9
      --> ⊢ (↑((((Equiv.refl (Fin 2)).prodCongr finProdFinEquiv).trans finProdFinEquiv) p) < 117 ↔ ↑((((Equiv.refl (Fin 2)).prodCongr finProdFinEquiv).trans finProdFinEquiv) q) < 117) ↔ p.1 = q.1
      change (p.2.2.1+9*p.2.1.1+117*p.1.1<117↔q.2.2.1+9*q.2.1.1+117*q.1.1<117)↔_; /-> ⊢ (↑p.2.2 + 9 * ↑p.2.1 + 117 * ↑p.1 < 117 ↔ ↑q.2.2 + 9 * ↑q.2.1 + 117 * ↑q.1 < 117) ↔ p.1 = q.1 -/ omega⟩
  let f (A a x) := χ a (x-nuc A)
  have c (A a) : CC (f A a) := ⟨(s a).c.comp (by fun_prop),(s a).s.comp_homeomorph (Homeomorph.subRight _)⟩
  have fr {A C} (n:A≠C) (x) : 3.55≤‖x-nuc A‖ ∨ 3.55≤‖x-nuc C‖ := by
    have := nucd A C n; have t := dist_triangle_left (nuc A) (nuc C) x; simp only [dist_eq_norm] at t; by_contra! k; /-> this : 7.1 ≤ ‖nuc A - nuc C‖;  t : ‖nuc A - nuc C‖ ≤ ‖x - nuc A‖ + ‖x - nuc C‖;  k : ‖x - nuc A‖ < 3.55 ∧ ‖x - nuc C‖ < 3.55  ⊢ False -/ linarith [k.1,k.2]
  have dj {A C} (n:A≠C) (a b x) : f A a x*f C b x=0 := mul_eq_zero.2 ((fr n x).imp (z _ _) (z _ _))
  have tr (A y) : ∫ x,(∑ a,f A a x^2)/‖x-y‖=∫ x,(∑ a,χ a x^2)/‖x-(y-nuc A)‖ := by
    rw [←integral_add_right_eq_self _ (nuc A)]; /-> ⊢ ∫ (x : Space), (∑ a, f A a (x + nuc A) ^ 2) / ‖x + nuc A - y‖ ∂volume = … -/ simp [f,sub_sub_eq_add_sub]
  have nn {A C} (n:A≠C) : ∫ x,(∑ a,f A a x^2)/‖x-nuc C‖=9/‖nuc A-nuc C‖ := by rw [tr,nw _ (by linarith [nucd C A n.symm]),norm_sub_rev]
  have V (A C) : ∑ a,∫ x,f A a x^2/‖x-nuc C‖=9*(1/‖nuc A-nuc C‖)+if A=C then ∫ x,(∑ a,χ a x^2)/‖x‖ else 0 := by
    rw [←integral_finset_sum _ fun a _=>(c A a).sq.cou1 _]; simp only [←Finset.sum_div]
    --> ⊢ ∫ (a : Space), (∑ i, f A i a ^ 2) / ‖a - nuc C‖ = …
    split_ifs with n
    --> n : A = C  ⊢ … = 9 * (1 / ‖nuc A - nuc C‖) + …
    · rw [tr]; /-> ⊢ ∫ (x : Space), (∑ a, χ a x ^ 2) / ‖x - (nuc C - nuc A)‖ = … -/ simp [n]
    --> n : ¬A = C  ⊢ ∫ (a : Space), (∑ i, f A i a ^ 2) / ‖a - nuc C‖ = 9 * (1 / ‖nuc A - nuc C‖) + 0
    · rw [nn n]; /-> ⊢ 9 / ‖nuc A - nuc C‖ = 9 * (1 / ‖nuc A - nuc C‖) + 0 -/ ring
  have t2 (u v:Space→ℝ) (y:Space) : I2 (fun x=>u (x-y)) (fun x=>v (x-y))=I2 u v := by
    unfold I2; symm; rw [Measure.volume_eq_prod,←integral_sub_right_eq_self _ (y,y)]; /-> ⊢ ∫ (x : Space × Space), 1 / ‖(x - (y, y)).1 - (x - (y, y)).2‖ * (u (x - (y, y)).1 * v (x - (y, y)).2) ∂volume.prod volume = ∫ (p : Space × Space), 1 / ‖p.1 - p.2‖ * ((fun x => u (x - y)) p.1 * (fun x => v (x - y)) p.2) ∂volume.prod volume -/ simp
  have J (A C) : ∑ a,∑ b,(2*I2 (f A a ·^2) (f C b ·^2)-I2 (fun x=>f A a x*f C b x) (fun x=>f A a x*f C b x))=162*(1/‖nuc A-nuc C‖)+if A=C then ∑ a,∑ b,(2*I2 (χ a ·^2) (χ b ·^2)-I2 (fun x=>χ a x*χ b x) (fun x=>χ a x*χ b x)) else 0 := by
    split_ifs with n
    --> n : A = C  ⊢ … = 162 * (1 / ‖nuc A - nuc C‖) + …
    · subst n; rw [sub_self,norm_zero,div_zero,mul_zero,zero_add]
      --> ⊢ ∑ a, ∑ b, ((2 * I2 (fun x => f A a x ^ 2) fun x => f A b x ^ 2) - I2 (fun x => f A a x * f A b x) fun x => f A a x * f A b x) = …
      refine Finset.sum_congr rfl fun a _=>Finset.sum_congr rfl fun b _=>?_
      --> a : Fin 9;  x✝¹ : a ∈ Finset.univ;  b : Fin 9;  x✝ : b ∈ Finset.univ
      --> ⊢ ((2 * I2 (fun x => f A a x ^ 2) fun x => f A b x ^ 2) - I2 (fun x => f A a x * f A b x) fun x => f A a x * f A b x) = (2 * I2 (fun x => χ a x ^ 2) fun x => χ b x ^ 2) - I2 (fun x => χ a x * χ b x) fun x => χ a x * χ b x
      rw [←t2 (χ a ·^2) _ (nuc A),←t2 (fun x=>χ a x*χ b x) _ (nuc A)]
    --> n : ¬A = C  ⊢ … = 162 * (1 / ‖nuc A - nuc C‖) + 0
    have I := (HI.sum fun a=>HI.sum fun b=>I2i (c A a).sq (c C b).sq).cg (g:=fun p=>(∑ a,f A a p.1^2)*((∑ a,f C a p.2^2)/‖p.2-p.1‖)) (fun p=>by simp only [←Finset.mul_sum,←Finset.sum_mul]; rw [norm_sub_rev]; ring) rfl
    --> I : HI (fun p => (∑ a, f A a p.1 ^ 2) * ((∑ a, f C a p.2 ^ 2) / ‖p.2 - p.1‖)) (∑ i, ∑ i_1, I2 (fun x => f A i x ^ 2) fun x => f C i_1 x ^ 2)
    have k (x) : (∑ a,f A a x^2)*∫ y,(∑ a,f C a y^2)/‖y-x‖=9*((∑ a,f A a x^2)/‖x-nuc C‖) := by
      rcases fr n x with k|k
      --> k : 3.55 ≤ ‖x - nuc A‖
      · simp [f,z _ _ k]
      --> k : 3.55 ≤ ‖x - nuc C‖
      · rw [tr,nw _ k]; /-> ⊢ (∑ a, f A a x ^ 2) * (9 / ‖x - nuc C‖) = 9 * ((∑ a, f A a x ^ 2) / ‖x - nuc C‖) -/ ring
    have E := I.e.symm.trans (integral_prod _ I.i)
    --> E : (∑ i, ∑ i_1, I2 (fun x => f A i x ^ 2) fun x => f C i_1 x ^ 2) = ∫ (x : Space) (y : Space), (∑ a, f A a (x, y).1 ^ 2) * ((∑ a, f C a (x, y).2 ^ 2) / ‖(x, y).2 - (x, y).1‖)
    simp only [integral_const_mul,k,nn n] at E
    --> E : (∑ i, ∑ i_1, I2 (fun x => f A i x ^ 2) fun x => f C i_1 x ^ 2) = 9 * (9 / ‖nuc A - nuc C‖)
    simp only [Finset.sum_sub_distrib,←Finset.mul_sum,E,dj n]; simp [I2]; /-> ⊢ 2 * (9 * (9 / ‖nuc A - nuc C‖)) = 162 * ‖nuc A - nuc C‖⁻¹ -/ ring
  refine slater 117 0 (fun i=>f (e.symm i).2.1 (e.symm i).2.2) (fun i=>(h _).comp (by fun_prop)) (fun i=>c _ _) ?_ (lt_of_eq_of_lt ?_ l)
  --> ⊢ ∀ (a b : Fin 234), (↑a < 117 ↔ ↑b < 117) → ∫ (x : Space), f (e.symm a).2.1 (e.symm a).2.2 x * f (e.symm b).2.1 (e.symm b).2.2 x = if a = b then 1 else 0
  · intro i j; obtain ⟨⟨p,A,a⟩,rfl⟩ := e.surjective i; obtain ⟨⟨q,C,b⟩,rfl⟩ := e.surjective j
    --> p : Fin 2;  A : Fin 13;  a : Fin 9;  q : Fin 2;  C : Fin 13;  b : Fin 9
    --> ⊢ (↑(e (p, A, a)) < 117 ↔ ↑(e (q, C, b)) < 117) → ∫ (x : Space), f (e.symm (e (p, A, a))).2.1 (e.symm (e (p, A, a))).2.2 x * f (e.symm (e (q, C, b))).2.1 (e.symm (e (q, C, b))).2.2 x = if e (p, A, a) = e (q, C, b) then 1 else 0
    simp only [sp,e.symm_apply_apply]; rintro rfl
    --> ⊢ ∫ (x : Space), f A a x * f C b x = if e (p, A, a) = e (p, C, b) then 1 else 0
    by_cases n:A=C
    --> n : A = C
    · subst n; rw [←integral_add_right_eq_self _ (nuc A)]; /-> ⊢ ∫ (x : Space), f A a (x + nuc A) * f A b (x + nuc A) ∂volume = if e (p, A, a) = e (p, A, b) then 1 else 0 -/ simp [f,o]
    --> n : ¬A = C
    · simp [dj n,n]
  · have V' := Finset.sum_congr (s₁:=Finset.univ) rfl fun A _=>Finset.sum_comm.trans (Finset.sum_congr (s₁:=Finset.univ) rfl fun C _=>V A C)
    --> V' : ∑ A, ∑ x, ∑ y, ∫ (x_1 : Space), f A x x_1 ^ 2 / ‖x_1 - nuc y‖ = ∑ A, ∑ C, (9 * (1 / ‖nuc A - nuc C‖) + if A = C then ∫ (x : Space), (∑ a, χ a x ^ 2) / ‖x‖ else 0)
    --> ⊢ (long)
    have J' := Finset.sum_congr (s₁:=Finset.univ) rfl fun A _=>Finset.sum_comm.trans (Finset.sum_congr (s₁:=Finset.univ) rfl fun C _=>J A C)
    --> J' : ∑ A, ∑ x, ∑ y, ∑ b, ((2 * I2 (fun x_1 => f A x x_1 ^ 2) fun x => f y b x ^ 2) - I2 (fun x_1 => f A x x_1 * f y b x_1) fun x_1 => f A x x_1 * f y b x_1) = ∑ A, ∑ C, (162 * (1 / ‖nuc A - nuc C‖) + if A = C then ∑ a, ∑ b, ((2 * I2 (fun x => χ a x ^ 2) fun x => χ b x ^ 2) - I2 (fun x => χ a x * χ b x) fun x => χ a x * χ b x) else 0)
    --> ⊢ (long)
    have T (A a k) : ∫ x,pd k (f A a) x^2=∫ x,pd k (χ a) x^2 := by
      simp only [pd,f,fderiv_comp_sub]; /-> ⊢ ∫ (x : Space), (fderiv ℝ (χ a) (x - nuc A)) (EuclideanSpace.single k 1) ^ 2 = ∫ (x : Space), (fderiv ℝ (χ a) x) (EuclideanSpace.single k 1) ^ 2 -/ exact integral_sub_right_eq_self (fun x=>pd k (χ a) x^2) _
    simp only [T,←e.sum_comp,e.symm_apply_apply,sp,Fintype.sum_prod_type,Fin.sum_univ_two,if_true,zero_ne_one,one_ne_zero,if_false,sub_zero,NR]
    simp only [Finset.sum_add_distrib,Finset.sum_sub_distrib,←Finset.mul_sum,Finset.sum_ite_eq,Finset.mem_univ,if_true,Finset.sum_const,Finset.card_univ,Fintype.card_fin,nsmul_eq_mul,Nat.cast_ofNat] at V' J' ⊢
    --> V' : … = 9 * ∑ i, ∑ i_1, 1 / ‖nuc i - nuc i_1‖ + 13 * …
    --> J' : ((2 * ∑ i, ∑ i_1, ∑ i_2, ∑ i_3, I2 (fun x => f i i_1 x ^ 2) fun x => f i_2 i_3 x ^ 2) - ∑ x, ∑ x_1, ∑ x_2, ∑ x_3, I2 (fun x_4 => f x x_1 x_4 * f x_2 x_3 x_4) fun x_4 => f x x_1 x_4 * f x_2 x_3 x_4) = 162 * ∑ i, ∑ i_1, 1 / ‖nuc i - nuc i_1‖ + (2 * (13 * ∑ i, ∑ i_1, I2 (fun x => χ i x ^ 2) fun x => χ i_1 x ^ 2) - 13 * ∑ x, ∑ x_1, I2 (fun x_2 => χ x x_2 * χ x_1 x_2) fun x_2 => χ x x_2 * χ x_1 x_2)
    --> ⊢ (long)
    linarith only [V',J']
end
section
open Set Metric Function Numerics
def ev (n:ℕ) (c:ℕ→ℝ) (r:ℝ) := ∑ i∈Finset.range n,c i*r^i
@[fun_prop] lemma evc (n c) : Continuous (ev n c) := by unfold ev; fun_prop
lemma evm (n m K p:ℕ) (h:n+m+p≤K+1) (c d:ℕ→ℝ) (r) : ev K (fun k=>∑ i∈Finset.range n,∑ j∈Finset.range m,if i+j+p=k then c i*d j else 0) r=r^p*(ev n c r*ev m d r) := by
  unfold ev; rw [Finset.sum_mul_sum]; simp only [Finset.sum_mul,Finset.mul_sum]; rw [←Finset.sum_comm_cycle]
  --> ⊢ ∑ x ∈ Finset.range n, ∑ y ∈ Finset.range m, ∑ z ∈ Finset.range K, (if x + y + p = z then c x * d y else 0) * r ^ z = ∑ x ∈ Finset.range n, ∑ i ∈ Finset.range m, r ^ p * (c x * r ^ x * (d i * r ^ i))
  refine Finset.sum_congr rfl fun i hi=>Finset.sum_congr rfl fun j hj=>?_
  --> i : ℕ;  hi : i ∈ Finset.range n;  j : ℕ;  hj : j ∈ Finset.range m
  --> ⊢ ∑ z ∈ Finset.range K, (if i + j + p = z then c i * d j else 0) * r ^ z = r ^ p * (c i * r ^ i * (d j * r ^ j))
  have : i+j+p<K := by simp at hi hj; /-> hi : i < n;  hj : j < m -/ omega
  simp [this]; /-> ⊢ c i * d j * r ^ (i + j + p) = r ^ p * (c i * r ^ i * (d j * r ^ j)) -/ ring
lemma rpi (i:ℕ) : ∫ r in 0..RR,r^i=Rp i := by simp [Rp]
lemma evi (n p:ℕ) (c d) : ∫ r in 0..RR,r^p*(ev n c r*ev n d r)=∑ i∈Finset.range n,∑ j∈Finset.range n,c i*d j*Rp (i+j+p) := by
  simp only [ev,Finset.sum_mul_sum]; simp only [Finset.mul_sum]
  --> ⊢ ∫ (r : ℝ) in 0..RR, ∑ x ∈ Finset.range n, ∑ i ∈ Finset.range n, r ^ p * (c x * r ^ x * (d i * r ^ i)) = …
  rw [intervalIntegral.integral_finset_sum (by ii)]; congr! 1
  --> a✝ : x✝ ∈ Finset.range n
  --> ⊢ ∫ (x : ℝ) in 0..RR, ∑ i ∈ Finset.range n, x ^ p * (c x✝ * x ^ x✝ * (d i * x ^ i)) = ∑ j ∈ Finset.range n, c x✝ * d j * Rp (x✝ + j + p)
  rw [intervalIntegral.integral_finset_sum (by ii)]; congr! 1
  --> a✝¹ : x✝¹ ∈ Finset.range n
  --> ⊢ ∫ (x : ℝ) in 0..RR, x ^ p * (c x✝¹ * x ^ x✝¹ * (d x✝ * x ^ x✝)) = c x✝¹ * d x✝ * Rp (x✝¹ + x✝ + p)
  rw [←rpi,←intervalIntegral.integral_const_mul]; congr 1; ext; /-> a✝¹ : x✝² ∈ Finset.range n;  x✝ : ℝ  ⊢ x✝ ^ p * (c x✝² * x✝ ^ x✝² * (d x✝¹ * x✝ ^ x✝¹)) = c x✝² * d x✝¹ * x✝ ^ (x✝² + x✝¹ + p) -/ ring
lemma evs (n m:ℕ) (t:ℕ→ℝ) (c:ℕ→ℕ→ℝ) (r) : ev n (fun k=>∑ b∈Finset.range m,t b*c b k) r=∑ b∈Finset.range m,t b*ev n (c b) r := by
  simp only [ev,Finset.sum_mul,Finset.mul_sum,mul_assoc]; exact Finset.sum_comm
lemma evco (l a r) : ev 100 (co l a) r=∑ b∈Finset.range 3,tt l a b/√(dd l a)*ev 100 (f0 l b) r := evs 100 3 _ (f0 l) r
def gg (l a:ℕ) (r:ℝ) := r^l*ev 100 (co l a) r
@[fun_prop] lemma ggc (l a) : Continuous (gg l a) := by unfold gg; /-> ⊢ Continuous fun r => r ^ l * ev 100 (co l a) r -/ fun_prop
def F3 := ∀ l<2,∀ a<3,0<dd l a
lemma ggo (F:F3) {l a b} (hl:l<2) (ha:a<3) (hb:b<3) : ∫ r in 0..RR,r^2*(gg l a r*gg l b r)=if a=b then 1 else 0 := by
  have G (i j:ℕ) : ∫ r in 0..RR,r^(2*l+2)*(ev 100 (f0 l i) r*ev 100 (f0 l j) r)=gm l i j := evi _ _ _ _
  have S (i j:ℕ) : gm l i j=gm l j i := by rw [←G,←G]; congr 1; ext; /-> x✝ : ℝ  ⊢ x✝ ^ (2 * l + 2) * (ev 100 (f0 l i) x✝ * ev 100 (f0 l j) x✝) = x✝ ^ (2 * l + 2) * (ev 100 (f0 l j) x✝ * ev 100 (f0 l i) x✝) -/ ring
  have : ∫ r in 0..RR,r^2*(gg l a r*gg l b r)=(∑ j∈Finset.range 3,∑ i∈Finset.range 3,tt l a i*tt l b j*gm l i j)/(√(dd l a)*√(dd l b)) := by
    simp only [gg,evco,Finset.mul_sum,Finset.sum_mul,Finset.sum_div]
    --> ⊢ ∫ (r : ℝ) in 0..RR, ∑ x ∈ Finset.range 3, ∑ i ∈ Finset.range 3, r ^ 2 * (r ^ l * (tt l a i / √(dd l a) * ev 100 (f0 l i) r) * (r ^ l * (tt l b x / √(dd l b) * ev 100 (f0 l x) r))) = ∑ x ∈ Finset.range 3, ∑ i ∈ Finset.range 3, tt l a i * tt l b x * gm l i x / (√(dd l a) * √(dd l b))
    rw [intervalIntegral.integral_finset_sum (by ii)]; refine Finset.sum_congr rfl fun j _=>?_
    --> j : ℕ;  x✝ : j ∈ Finset.range 3
    --> ⊢ ∫ (x : ℝ) in 0..RR, ∑ i ∈ Finset.range 3, x ^ 2 * (x ^ l * (tt l a i / √(dd l a) * ev 100 (f0 l i) x) * (x ^ l * (tt l b j / √(dd l b) * ev 100 (f0 l j) x))) = ∑ i ∈ Finset.range 3, tt l a i * tt l b j * gm l i j / (√(dd l a) * √(dd l b))
    rw [intervalIntegral.integral_finset_sum (by ii)]; refine Finset.sum_congr rfl fun i _=>?_
    --> i : ℕ;  x✝ : i ∈ Finset.range 3  ⊢ ∫ (x : ℝ) in 0..RR, … = …
    rw [←G,←intervalIntegral.integral_const_mul,←intervalIntegral.integral_div]; congr 1; ext; /-> x✝ : ℝ  ⊢ x✝ ^ 2 * (x✝ ^ l * (tt l a i / √(dd l a) * ev 100 (f0 l i) x✝) * (x✝ ^ l * (tt l b j / √(dd l b) * ev 100 (f0 l j) x✝))) = tt l a i * tt l b j * (x✝ ^ (2 * l + 2) * (ev 100 (f0 l i) x✝ * ev 100 (f0 l j) x✝)) / (√(dd l a) * √(dd l b)) -/ ring
  rw [this]
  --> ⊢ (∑ j ∈ Finset.range 3, ∑ i ∈ Finset.range 3, tt l a i * tt l b j * gm l i j) / (√(dd l a) * √(dd l b)) = if a = b then 1 else 0
  have : ∑ j∈Finset.range 3,∑ i∈Finset.range 3,tt l a i*tt l b j*gm l i j=if a=b then dd l a else 0 := by
    have p : gm l 0 0≠0 := by simpa [dd] using (F l hl 0 (by omega)).ne'
    have q : d1 l≠0 := by simpa [dd] using (F l hl 1 (by omega)).ne'
    have e1 : gm l 0 1=gx l*gm l 0 0 := by rw [gx]; /-> ⊢ gm l 0 1 = gm l 0 1 / gm l 0 0 * gm l 0 0 -/ field_simp
    have e2 : gm l 0 2=gy l*gm l 0 0 := by rw [gy]; /-> ⊢ gm l 0 2 = gm l 0 2 / gm l 0 0 * gm l 0 0 -/ field_simp
    have e3 : gm l 1 1=d1 l+gx l*gm l 0 1 := by rw [d1]; /-> ⊢ gm l 1 1 = gm l 1 1 - gx l * gm l 0 1 + gx l * gm l 0 1 -/ ring
    have e4 : gm l 1 2=gz l*d1 l+gy l*gm l 0 1 := by rw [gz]; field_simp; /-> ⊢ gm l 1 2 = gm l 1 2 - gy l * gm l 0 1 + gy l * gm l 0 1 -/ ring
    clear this
    interval_cases a <;> interval_cases b <;> simp [Finset.sum_range_succ,tt,dd,S 1 0,S 2 0,S 2 1,e1,e2,e3,e4] <;> ring
  rw [this]; split_ifs with e
  --> e : a = b  ⊢ dd l a / (√(dd l a) * √(dd l b)) = 1
  · subst e; have := F l hl a ha; /-> hb : a < 3;  this✝¹ : ∫ (r : ℝ) in 0..RR, r ^ 2 * (gg l a r * gg l a r) = (∑ j ∈ Finset.range 3, ∑ i ∈ Finset.range 3, tt l a i * tt l a j * gm l i j) / (√(dd l a) * √(dd l a));  this✝ : ∑ j ∈ Finset.range 3, ∑ i ∈ Finset.range 3, tt l a i * tt l a j * gm l i j = if a = a then dd l a else 0;  this : 0 < dd l a  ⊢ dd l a / (√(dd l a) * √(dd l a)) = 1 -/ rw [Real.mul_self_sqrt this.le,div_self this.ne']
  --> e : ¬a = b  ⊢ 0 / (√(dd l a) * √(dd l b)) = 0
  · simp
def Fr (c:ℕ→ℝ) (x:Space) := if ‖x‖<RR then ev 100 c ‖x‖ else 0
lemma RR0 : 0<RR := by norm_num [RR]
lemma Frs (l a) : ContDiff ℝ 1 (Fr (co l a)) := by
  have np {E:Type} [NormedAddCommGroup E] [InnerProductSpace ℝ E] (n:ℕ) (h:1<n) : ContDiff ℝ 1 fun x:E=>‖x‖^n := by
    simpa using contDiff_norm_rpow (E:=E) (p:=n) (by exact_mod_cast h)
  have q : ContDiff ℝ 1 fun t:ℝ=>∫ s in 0..t,|s| := by
    have d (t:ℝ) := (continuous_abs.integral_hasStrictDerivAt 0 t).hasDerivAt
    --> d : ∀ (t : ℝ), HasDerivAt (fun u => ∫ (x : ℝ) in 0..u, |x|) |t| t
    rw [contDiff_one_iff_deriv,funext fun t=>(d t).deriv]; /-> ⊢ (Differentiable ℝ fun t => ∫ (s : ℝ) in 0..t, |s|) ∧ Continuous abs -/ exact ⟨fun t=>(d t).differentiableAt,continuous_abs⟩
  have f (b:ℕ) : ContDiff ℝ 1 (Fr (f0 l b)) := by
    have t : ContDiff ℝ 1 fun x:Space=>RR^2-‖x‖^2 := contDiff_const.sub (np 2 (by omega))
    have r : ContDiff ℝ 1 fun x:Space=>ev 96 (raw l b) ‖x‖ := ContDiff.sum fun i _=>by
      --> i : ℕ;  x✝ : i ∈ Finset.range 96  ⊢ ContDiff ℝ 1 fun x => raw l b i * ‖x‖ ^ i
      rcases i with _|_|i
      --> x✝ : 0 ∈ Finset.range 96  ⊢ ContDiff ℝ 1 fun x => raw l b 0 * ‖x‖ ^ 0
      · simpa using contDiff_const
      --> x✝ : 0 + 1 ∈ Finset.range 96  ⊢ ContDiff ℝ 1 fun x => raw l b (0 + 1) * ‖x‖ ^ (0 + 1)
      · simpa [raw] using contDiff_const
      --> x✝ : i + 1 + 1 ∈ Finset.range 96  ⊢ ContDiff ℝ 1 fun x => raw l b (i + 1 + 1) * ‖x‖ ^ (i + 1 + 1)
      · exact contDiff_const.mul (np _ (by omega))
    convert (((t.pow 2).div_const 2).add (q.comp t)).mul r using 1 <;> try (first | (guard_target = (_ : Space → ℝ) = _) | rfl)
    --> ⊢ Fr (f0 l b) = fun x => ((RR ^ 2 - ‖x‖ ^ 2) ^ 2 / 2 + ((fun t => ∫ (s : ℝ) in 0..t, |s|) ∘ fun x => RR ^ 2 - ‖x‖ ^ 2) x) * ev 96 (raw l b) ‖x‖
    funext x
    --> x : Space  ⊢ Fr (f0 l b) x = …
    have e : ev 100 (f0 l b) ‖x‖=_ := evm 5 96 100 0 (by omega) cut (raw l b) ‖x‖
    --> e : ev 100 (f0 l b) ‖x‖ = ‖x‖ ^ 0 * (ev 5 cut ‖x‖ * ev 96 (raw l b) ‖x‖)
    have c : ev 5 cut ‖x‖=(RR^2-‖x‖^2)^2 := by simp [ev,Finset.sum_range_succ,cut]; /-> ⊢ RR ^ 4 + -(2 * RR ^ 2 * ‖x‖ ^ 2) + ‖x‖ ^ 4 = (RR ^ 2 - ‖x‖ ^ 2) ^ 2 -/ ring
    simp only [Fr,e,c,comp,iabs,sgq]; have := RR0; have := norm_nonneg x
    --> this✝ : 0 < RR;  this : 0 ≤ ‖x‖
    --> ⊢ (if ‖x‖ < RR then ‖x‖ ^ 0 * ((RR ^ 2 - ‖x‖ ^ 2) ^ 2 * ev 96 (raw l b) ‖x‖) else 0) = ((RR ^ 2 - ‖x‖ ^ 2) ^ 2 / 2 + ((RR ^ 2 - ‖x‖ ^ 2) * |RR ^ 2 - ‖x‖ ^ 2| - 0 * |0|) / 2) * ev 96 (raw l b) ‖x‖
    split_ifs with h
    --> h : ‖x‖ < RR
    --> ⊢ ‖x‖ ^ 0 * ((RR ^ 2 - ‖x‖ ^ 2) ^ 2 * ev 96 (raw l b) ‖x‖) = ((RR ^ 2 - ‖x‖ ^ 2) ^ 2 / 2 + ((RR ^ 2 - ‖x‖ ^ 2) * |RR ^ 2 - ‖x‖ ^ 2| - 0 * |0|) / 2) * ev 96 (raw l b) ‖x‖
    · rw [abs_of_nonneg (a:=RR^2-‖x‖^2) (by nlinarith)]; /-> ⊢ … = ((RR ^ 2 - ‖x‖ ^ 2) ^ 2 / 2 + ((RR ^ 2 - ‖x‖ ^ 2) * (RR ^ 2 - ‖x‖ ^ 2) - 0 * |0|) / 2) * ev 96 (raw l b) ‖x‖ -/ ring
    --> h : ¬‖x‖ < RR
    --> ⊢ 0 = ((RR ^ 2 - ‖x‖ ^ 2) ^ 2 / 2 + ((RR ^ 2 - ‖x‖ ^ 2) * |RR ^ 2 - ‖x‖ ^ 2| - 0 * |0|) / 2) * ev 96 (raw l b) ‖x‖
    · rw [abs_of_nonpos (a:=RR^2-‖x‖^2) (by nlinarith)]; /-> ⊢ 0 = ((RR ^ 2 - ‖x‖ ^ 2) ^ 2 / 2 + ((RR ^ 2 - ‖x‖ ^ 2) * -(RR ^ 2 - ‖x‖ ^ 2) - 0 * |0|) / 2) * ev 96 (raw l b) ‖x‖ -/ ring
  convert ContDiff.sum (s:=Finset.range 3) fun b _=>(contDiff_const (c:=tt l a b/√(dd l a))).mul (f b) using 1 <;> try (first | (guard_target = (_ : Space → ℝ) = _) | rfl)
  --> ⊢ Fr (co l a) = fun x => ∑ i ∈ Finset.range 3, tt l a i / √(dd l a) * Fr (f0 l i) x
  funext x; unfold Fr; /-> x : Space  ⊢ (if ‖x‖ < RR then ev 100 (co l a) ‖x‖ else 0) = ∑ i ∈ Finset.range 3, tt l a i / √(dd l a) * if ‖x‖ < RR then ev 100 (f0 l i) ‖x‖ else 0 -/ split_ifs <;> simp [evco]
def κ : ℝ := √(c4⁻¹)
lemma kap : κ^2=c4⁻¹ := Real.sq_sqrt (inv_pos.2 c4p).le
attribute [local irreducible] κ
lemma polK {f:Space→ℝ} (h:Integrable f) {R:ℝ} (hR:0≤R) (z:∀ x,R<‖x‖→f x=0) (g:ℝ→ℝ) (e:∀ r,0<r→ r<R→ r^2*∫ w,f (r • w.1) ∂ν=κ^2*g r) : ∫ x,f x=∫ r in 0..R,g r := by
  rw [polarR h hR z _ e,intervalIntegral.integral_const_mul,kap,mul_inv_cancel_left₀ c4p.ne']
def orb (m:Fin 4) (a:ℕ) (x:Space) := κ*(YY m x*Fr (co (lm m) a) x)
lemma orbs (m a) : ContDiff ℝ 1 (orb m a) := contDiff_const.mul (((Ys m).of_le (by simp)).mul (Frs _ _))
lemma orbz (m a x) (h:RR≤‖x‖) : orb m a x=0 := by simp [orb,Fr,h.not_gt]
lemma orbt (m a) : tsupport (orb m a)⊆closedBall 0 RR := closure_minimal (fun x h=>mem_closedBall_zero_iff.2 (not_le.1 (mt (orbz m a x) h)).le) isClosed_closedBall
@[fun_prop] lemma orbn (m a) : Continuous (orb m a) := (orbs m a).continuous
lemma orbc (m a) : CC (orb m a) := ⟨orbn m a,(isCompact_closedBall _ _).of_isClosed_subset isClosed_closure (orbt m a)⟩
lemma orbp (m a) {r:ℝ} (p:0<r) (h:r<RR) (w:Sp) : orb m a (r • w.1)=κ*gg (lm m) a r*YY m w.1 := by
  rw [orb,Fr,nsm p.le,if_pos h,gg]; /-> ⊢ κ * (YY m (r • ↑w) * ev 100 (co (lm m) a) r) = κ * (r ^ lm m * ev 100 (co (lm m) a) r) * YY m ↑w -/ fin_cases m <;> simp [YY,lm] <;> ring
lemma orbi (m n a b) {r:ℝ} (p:0<r) (h:r<RR) : ∫ w,orb m a (r • w.1)*orb n b (r • w.1) ∂ν=κ^2*(gg (lm m) a r*gg (lm n) b r)*if m=n then 1 else 0 := by
  rw [←Yo,←integral_const_mul]; congr 1; ext; simp only [orbp _ _ p h]; /-> x✝ : ↑Sp  ⊢ κ * gg (lm m) a r * YY m ↑x✝ * (κ * gg (lm n) b r * YY n ↑x✝) = … * (YY m ↑x✝ * YY n ↑x✝) -/ ring
lemma orbk (m a) : ∑ k,1/2*∫ x,pd k (orb m a) x^2=kin (lm m) a := by
  have I : HI (gr (orb m a)) (∑ k,1/2*∫ x,pd k (orb m a) x^2) := (HI.sum fun k=>(HI.of (ccd (orbs m a) (orbc m a).s (bv k)).sq.i).mul (1/2)).cg (fun x=>by simp only [gr,pd,one_div_mul_eq_div]) rfl
  rw [←I.e,kin,←evi,←evi,←intervalIntegral.integral_div,←intervalIntegral.integral_const_mul,←intervalIntegral.integral_add (by ii) (by ii)]
  --> ⊢ ∫ (x : Space), gr (orb m a) x = ∫ (x : ℝ) in 0..RR, x ^ (2 * lm m) * (ev 100 (dco (lm m) a) x * ev 100 (dco (lm m) a) x) / 2 + ↑(lm m) * (x ^ (2 * lm m) * (ev 100 (co (lm m) a) x * ev 100 (co (lm m) a) x))
  refine polK I.i RR0.le (fun x h=>by simp [gr,pd,fderiv_of_notMem_tsupport ℝ (fun k=>h.not_ge (mem_closedBall_zero_iff.1 (orbt m a k)))]) _ fun r p h=>?_
  --> r : ℝ;  p : 0 < r;  h : r < RR
  --> ⊢ r ^ 2 * ∫ (w : ↑Sp), gr (orb m a) (r • ↑w) ∂ν = κ ^ 2 * (r ^ (2 * lm m) * (ev 100 (dco (lm m) a) r * ev 100 (dco (lm m) a) r) / 2 + ↑(lm m) * (r ^ (2 * lm m) * (ev 100 (co (lm m) a) r * ev 100 (co (lm m) a) r)))
  obtain ⟨d,hd,e⟩ : ∃ d,HasDerivAt (ev 100 (co (lm m) a)) d r ∧ ev 100 (dco (lm m) a) r=r*d+lm m*ev 100 (co (lm m) a) r := by
    refine ⟨_,HasDerivAt.fun_sum fun i _=>(hasDerivAt_pow i r).const_mul _,?_⟩
    --> ⊢ ev 100 (dco (lm m) a) r = r * ∑ i ∈ Finset.range 100, co (lm m) a i * (↑i * r ^ (i - 1)) + ↑(lm m) * ev 100 (co (lm m) a) r
    simp only [ev,Finset.mul_sum,←Finset.sum_add_distrib,dco]; refine Finset.sum_congr rfl fun i _=>?_
    --> i : ℕ;  x✝ : i ∈ Finset.range 100
    --> ⊢ (↑i + ↑(lm m)) * co (lm m) a i * r ^ i = r * (co (lm m) a i * (↑i * r ^ (i - 1))) + ↑(lm m) * (co (lm m) a i * r ^ i)
    cases i <;> simp; /-> x✝ : n✝ + 1 ∈ Finset.range 100  ⊢ (↑n✝ + 1 + ↑(lm m)) * co (lm m) a (n✝ + 1) * r ^ (n✝ + 1) = r * (co (lm m) a (n✝ + 1) * ((↑n✝ + 1) * r ^ n✝)) + ↑(lm m) * (co (lm m) a (n✝ + 1) * r ^ (n✝ + 1)) -/ ring
  have D (w:Sp) (k) : pd k (orb m a) (r • w.1)=κ*((YY m (bv k)-YY m 0)*ev 100 (co (lm m) a) r+YY m (r • w.1)*(d*w.1 k)) := by
    have L : HasDerivAt (fun t:ℝ=>r • w.1+t • bv k) (bv k) 0 := by simpa using ((hasDerivAt_id' (0:ℝ)).smul_const (bv k)).const_add (r • w.1)
    have n : HasDerivAt (fun t:ℝ=>‖r • w.1+t • bv k‖) (w.1 k) 0 := by
      have := L.norm_sq.sqrt (by simp [nsm p.le,p.ne'])
      --> this : HasDerivAt (fun y => √(‖r • ↑w + y • bv k‖ ^ 2)) (2 * inner ℝ (r • ↑w + 0 • bv k) (bv k) / (2 * √(‖r • ↑w + 0 • bv k‖ ^ 2))) 0
      simp only [Real.sqrt_sq (norm_nonneg _)] at this
      --> this : HasDerivAt (fun y => ‖r • ↑w + y • bv k‖) (… / (2 * ‖r • ↑w + 0 • bv k‖)) 0
      refine this.congr_deriv ?_; simp [nsm p.le,EuclideanSpace.inner_single_right]; /-> ⊢ 2 * (r * (↑w).ofLp k) / (2 * r) = (↑w).ofLp k -/ field_simp
    have y : HasDerivAt (fun t:ℝ=>YY m (r • w.1+t • bv k)) (YY m (bv k)-YY m 0) 0 :=
      ((hasDerivAt_mul_const (YY m (bv k)-YY m 0)).const_add (YY m (r • w.1))).congr_of_eventuallyEq (.of_forall fun t=>by generalize bv k=v; /-> t : ℝ;  v : Space  ⊢ (fun t => YY m (r • ↑w + t • v)) t = (fun x => YY m (r • ↑w) + x * (YY m v - YY m 0)) t -/ fin_cases m <;> simp [YY] <;> ring)
    have A := ((orbs m a).differentiable (by simp) _).hasFDerivAt.comp_hasDerivAt 0 L
    --> A : HasDerivAt (orb m a ∘ fun t => r • ↑w + t • bv k) ((fderiv ℝ (orb m a) (r • ↑w + 0 • bv k)) (bv k)) 0
    have B := (y.fun_mul (hd.comp_of_eq 0 n (by simp [nsm p.le]))).const_mul κ
    --> B : HasDerivAt (fun y => κ * (YY m (r • ↑w + y • bv k) * (ev 100 (co (lm m) a) ∘ fun t => ‖r • ↑w + t • bv k‖) y)) (κ * ((YY m (bv k) - YY m 0) * (ev 100 (co (lm m) a) ∘ fun t => ‖r • ↑w + t • bv k‖) 0 + YY m (r • ↑w + 0 • bv k) * (d * (↑w).ofLp k))) 0
    have := A.unique (B.congr_of_eventuallyEq ((n.continuousAt.tendsto.eventually_lt_const (u:=RR) (by simpa [nsm p.le] using h)).mono fun t h=>by simp only [comp,orb,Fr,if_pos h]))
    --> this : (fderiv ℝ (orb m a) (r • ↑w + 0 • bv k)) (bv k) = κ * ((YY m (bv k) - YY m 0) * (ev 100 (co (lm m) a) ∘ fun t => ‖r • ↑w + t • bv k‖) 0 + YY m (r • ↑w + 0 • bv k) * (d * (↑w).ofLp k))
    simpa only [pd,zero_smul,add_zero,comp,nsm p.le] using this
  rw [e]; generalize ev 100 (co (lm m) a) r=u at D
  --> u : ℝ
  --> D : ∀ (w : ↑Sp) (k : Fin 3), pd k (orb m a) (r • ↑w) = κ * ((YY m (bv k) - YY m 0) * u + YY m (r • ↑w) * (d * (↑w).ofLp k))
  --> ⊢ … = κ ^ 2 * (r ^ (2 * lm m) * ((r * d + ↑(lm m) * u) * (r * d + ↑(lm m) * u)) / 2 + ↑(lm m) * (r ^ (2 * lm m) * (u * u)))
  have E (w:Sp) : r^2*gr (orb m a) (r • w.1)=κ^2*r^(2*lm m)/2*(3*lm m*u^2+((r*d+lm m*u)^2-lm m*u^2)*(YY m w.1*YY m w.1)) := by
    simp only [gr,D,Fin.sum_univ_three]
    --> ⊢ r ^ 2 * ((κ * ((YY m (bv 0) - YY m 0) * u + YY m (r • ↑w) * (d * (↑w).ofLp 0))) ^ 2 / 2 + (κ * ((YY m (bv 1) - YY m 0) * u + YY m (r • ↑w) * (d * (↑w).ofLp 1))) ^ 2 / 2 + (κ * ((YY m (bv 2) - YY m 0) * u + YY m (r • ↑w) * (d * (↑w).ofLp 2))) ^ 2 / 2) = …
    have a := w3 w; have b : √3^2=3 := by simp
    --> I : HI (gr (orb m a✝)) (∑ k, 1 / 2 * ∫ (x : Space), pd k (orb m a✝) x ^ 2)
    --> hd : HasDerivAt (ev 100 (co (lm m) a✝)) d r
    --> e : ev 100 (dco (lm m) a✝) r = r * d + ↑(lm m) * ev 100 (co (lm m) a✝) r
    --> D : ∀ (w : ↑Sp) (k : Fin 3), pd k (orb m a✝) (r • ↑w) = …
    --> a : (↑w).ofLp 0 ^ 2 + (↑w).ofLp 1 ^ 2 + (↑w).ofLp 2 ^ 2 = 1
    clear D hd e I
    fin_cases m <;> simp [YY,lm] <;> ring_nf <;> simp only [b,show w.1 2^4=(w.1 2^2)^2 by ring,show w.1 2^2=1-w.1 0^2-w.1 1^2 by linarith] <;> ring
  rw [←integral_const_mul]; simp only [E]
  --> ⊢ ∫ (a : ↑Sp), κ ^ 2 * r ^ (2 * lm m) / 2 * (3 * ↑(lm m) * u ^ 2 + ((r * d + ↑(lm m) * u) ^ 2 - ↑(lm m) * u ^ 2) * (YY m ↑a * YY m ↑a)) ∂ν = …
  rw [integral_const_mul,integral_add (by si) (by si),integral_const,integral_const_mul,Yo]; simp; /-> ⊢ κ ^ 2 * r ^ (2 * lm m) / 2 * (3 * ↑(lm m) * u ^ 2 + …) = … -/ ring
def DI (f:ℝ→ℝ→ℝ) (v:ℝ) := ∃ g:ℝ→ℝ,Continuous g ∧ (∀ r,Continuous (f r)) ∧ (∀ r>0,r^2*∫ s in 0..r,s^2*f r s=g r) ∧ ∫ r in 0..RR,g r=v
lemma DI.add {f g a b} (h:DI f a) (k:DI g b) : DI (fun r s=>f r s+g r s) (a+b) := by
  obtain ⟨u,_,_,e,rfl⟩ := h; obtain ⟨v,_,_,d,rfl⟩ := k
  --> u : ℝ → ℝ;  left✝³ : Continuous u;  left✝² : ∀ (r : ℝ), Continuous (f r)
  --> e : ∀ r > 0, r ^ 2 * ∫ (s : ℝ) in 0..r, s ^ 2 * f r s = u r;  v : ℝ → ℝ;  left✝¹ : Continuous v
  --> left✝ : ∀ (r : ℝ), Continuous (g r);  d : ∀ r > 0, r ^ 2 * ∫ (s : ℝ) in 0..r, s ^ 2 * g r s = v r
  --> ⊢ DI (fun r s => f r s + g r s) ((∫ (r : ℝ) in 0..RR, u r) + ∫ (r : ℝ) in 0..RR, v r)
  refine ⟨fun r=>u r+v r,by fun_prop,by fun_prop,fun r h=>?_,intervalIntegral.integral_add (by ii) (by ii)⟩
  --> r : ℝ;  h : r > 0
  --> ⊢ r ^ 2 * ∫ (s : ℝ) in 0..r, s ^ 2 * (fun r s => f r s + g r s) r s = (fun r => u r + v r) r
  simp only [mul_add]; /-> ⊢ r ^ 2 * ∫ (s : ℝ) in 0..r, s ^ 2 * f r s + s ^ 2 * g r s = u r + v r -/ rw [intervalIntegral.integral_add (by ii) (by ii),mul_add,e r h,d r h]
lemma DI.mul {f a} (h:DI f a) (c:ℝ) : DI (fun r s=>c*f r s) (c*a) := by
  obtain ⟨u,_,_,e,rfl⟩ := h
  --> u : ℝ → ℝ;  left✝¹ : Continuous u;  left✝ : ∀ (r : ℝ), Continuous (f r)
  --> e : ∀ r > 0, r ^ 2 * ∫ (s : ℝ) in 0..r, s ^ 2 * f r s = u r
  --> ⊢ DI (fun r s => c * f r s) (c * ∫ (r : ℝ) in 0..RR, u r)
  exact ⟨fun r=>c*u r,by fun_prop,by fun_prop,fun r h=>by simp only [mul_left_comm _ c,intervalIntegral.integral_const_mul,e r h],by simp⟩
lemma DI.sum {f:ℕ→ℝ→ℝ→ℝ} {a:ℕ→ℝ} (n) (h:∀ i,DI (f i) (a i)) : DI (fun r s=>∑ i∈Finset.range n,f i r s) (∑ i∈Finset.range n,a i) := by
  induction n with
  --> ⊢ DI (fun r s => ∑ i ∈ Finset.range 0, f i r s) (∑ i ∈ Finset.range 0, a i)
  | zero => exact ⟨fun _=>0,by simp [continuous_const]⟩
  --> k : DI (fun r s => ∑ i ∈ Finset.range n, f i r s) (∑ i ∈ Finset.range n, a i)
  --> ⊢ DI (fun r s => ∑ i ∈ Finset.range (n + 1), f i r s) (∑ i ∈ Finset.range (n + 1), a i)
  | succ n k => simpa only [Finset.sum_range_succ] using k.add (h n)
lemma DI.cg {f g a b} (h:DI f a) (e:∀ r s,f r s=g r s) (k:a=b) : DI g b := by rwa [←funext₂ e,←k]
lemma DIe (n L:ℕ) (c) : DI (fun r s=>ev n c r*ev n c s*(s^L/r^(L+1))) (∑ i∈Finset.range n,∑ j∈Finset.range n,c i*c j*Rp (i+j+4)/(j+L+3)) := by
  have b (i j:ℕ) : DI (fun r s=>r^i/r^(L+1)*s^(j+L)) (Rp (i+j+4)/(j+L+3)) := by
    refine ⟨fun r=>r^(i+j+4)/(j+L+3),by fun_prop,by fun_prop,fun r h=>?_,by rw [intervalIntegral.integral_div,rpi]⟩
    --> r : ℝ;  h : r > 0
    --> ⊢ r ^ 2 * ∫ (s : ℝ) in 0..r, s ^ 2 * … r s = (fun r => r ^ (i + j + 4) / (↑j + ↑L + 3)) r
    simp only [mul_left_comm _ (r^i/r^(L+1)),←pow_add,intervalIntegral.integral_const_mul]; simp; field_simp; /-> ⊢ r ^ i * r ^ 2 * r ^ (2 + (j + L) + 1) * (↑j + ↑L + 3) = r ^ (L + 1) * (2 + (↑j + ↑L) + 1) * r ^ (i + j + 4) -/ ring
  refine (DI.sum n fun i=>DI.sum n fun j=>(b i j).mul (c i*c j)).cg (fun r s=>?_) (by simp only [mul_div_assoc])
  --> r s : ℝ
  --> ⊢ ∑ i ∈ Finset.range n, ∑ i_1 ∈ Finset.range n, c i * c i_1 * (r ^ i / r ^ (L + 1) * s ^ (i_1 + L)) = …
  simp only [ev,Finset.sum_mul_sum]; simp only [Finset.sum_mul]; congr! 2; /-> a✝¹ : x✝¹ ∈ Finset.range n;  a✝ : x✝ ∈ Finset.range n  ⊢ c x✝¹ * c x✝ * (r ^ x✝¹ / r ^ (L + 1) * s ^ (x✝ + L)) = c x✝¹ * r ^ x✝¹ * (c x✝ * s ^ x✝) * (s ^ L / r ^ (L + 1)) -/ ring
lemma evp {l m} (h:l+m≤2) (a b r) : ev 201 (pr l a m b) r=gg l a r*gg m b r :=
  (evm 100 100 201 (l+m) (by omega) (co l a) (co m b) r).trans (by unfold gg; /-> ⊢ r ^ (l + m) * (ev 100 (co l a) r * ev 100 (co m b) r) = r ^ l * ev 100 (co l a) r * (r ^ m * ev 100 (co m b) r) -/ ring)
def SS (l:ℕ) (r s:ℝ) := ∑ a∈Finset.range (3-l),gg l a r*gg l a s
lemma evd (r) : ev 201 den r=SS 0 r r+3*SS 1 r r := by
  simp only [SS,←evp (l:=0) (m:=0) (by omega),←evp (l:=1) (m:=1) (by omega)]
  --> ⊢ ev 201 den r = ∑ x ∈ Finset.range (3 - 0), ev 201 (pr 0 x 0 x) r + 3 * ∑ x ∈ Finset.range (3 - 1), ev 201 (pr 1 x 1 x) r
  simp only [ev,den,add_mul,Finset.sum_add_distrib,mul_assoc,←Finset.mul_sum,Finset.sum_mul]
  --> ⊢ ∑ x ∈ Finset.range 201, ∑ i ∈ Finset.range 3, pr 0 i 0 i x * r ^ x + 3 * ∑ i ∈ Finset.range 201, ∑ i_1 ∈ Finset.range 2, pr 1 i_1 1 i_1 i * r ^ i = ∑ x ∈ Finset.range (3 - 0), ∑ i ∈ Finset.range 201, pr 0 x 0 x i * r ^ i + 3 * ∑ x ∈ Finset.range (3 - 1), ∑ i ∈ Finset.range 201, pr 1 x 1 x i * r ^ i
  rw [Finset.sum_comm,Finset.sum_comm (s:=Finset.range 201)]
lemma DIx (L l m:ℕ) (h:l+m≤2) : DI (fun r s=>SS l r s*SS m r s*(s^L/r^(L+1))) (ex L l m) := by
  refine (DI.sum (3-l) fun a=>DI.sum (3-m) fun b=>DIe 201 L (pr l a m b)).cg (fun r s=>?_) rfl
  --> r s : ℝ
  --> ⊢ ∑ i ∈ Finset.range (3 - l), ∑ i_1 ∈ Finset.range (3 - m), ev 201 (pr l i m i_1) r * ev 201 (pr l i m i_1) s * (s ^ L / r ^ (L + 1)) = …
  simp only [evp h,SS,Finset.sum_mul_sum]; simp only [Finset.sum_mul]
  --> ⊢ ∑ x ∈ Finset.range (3 - l), ∑ x_1 ∈ Finset.range (3 - m), gg l x r * gg m x_1 r * (gg l x s * gg m x_1 s) * (s ^ L / r ^ (L + 1)) = ∑ x ∈ Finset.range (3 - l), ∑ i ∈ Finset.range (3 - m), gg l x r * gg l x s * (gg m i r * gg m i s) * (s ^ L / r ^ (L + 1))
  exact Finset.sum_congr rfl fun _ _=>Finset.sum_congr rfl fun _ _=>by ring
lemma multi {r s:ℝ} (p:0<s) (h:s<r) (w:Sp) (a b c:ℝ) : ∫ v,(a-(b+c*inner ℝ w.1 v.1)^2)/‖r • w.1-s • v.1‖ ∂ν=(a-b^2-c^2/3)/r-2*b*c*s/(3*r^2)-2*c^2*s^2/(15*r^3) := by
  have r0 := p.trans h
  --> r0 : 0 < r
  let u := b+c*(r^2+s^2)/(2*r*s); let q := c/(2*r*s)
  have := shellG (r • w.1) (by rwa [nsm r0.le]) p (fun d=>a-u^2+2*u*q*d^2-q^2*d^4) (by fun_prop)
  --> this : ∫ (w_1 : ↑Sp), (a - u ^ 2 + 2 * u * q * ‖r • ↑w - s • ↑w_1‖ ^ 2 - q ^ 2 * ‖r • ↑w - s • ↑w_1‖ ^ 4) / ‖r • ↑w - s • ↑w_1‖ ∂ν = (∫ (d : ℝ) in |‖r • ↑w‖ - s|..‖r • ↑w‖ + s, a - u ^ 2 + 2 * u * q * d ^ 2 - q ^ 2 * d ^ 4) / (2 * ‖r • ↑w‖ * s)
  refine Eq.trans ?_ (this.trans ?_)
  --> ⊢ … = ∫ (w_1 : ↑Sp), (a - u ^ 2 + 2 * u * q * ‖r • ↑w - s • ↑w_1‖ ^ 2 - q ^ 2 * ‖r • ↑w - s • ↑w_1‖ ^ 4) / ‖r • ↑w - s • ↑w_1‖ ∂ν
  · congr 1; funext v; congr 1
    --> v : ↑Sp
    --> ⊢ a - (b + c * inner ℝ ↑w ↑v) ^ 2 = a - u ^ 2 + 2 * u * q * ‖r • ↑w - s • ↑v‖ ^ 2 - q ^ 2 * ‖r • ↑w - s • ↑v‖ ^ 4
    rw [show 4=2*2 from rfl,pow_mul,norm_sub_sq_real,nsm p.le,nsm r0.le,real_inner_smul_left,inner_smul_right]; simp only [u,q]; field_simp; /-> ⊢ (a - (b + c * inner ℝ ↑w ↑v) ^ 2) * r ^ 2 * s ^ 2 * 2 ^ 2 = a * r ^ 2 * s ^ 2 * 2 ^ 2 - (b * r * s * 2 + c * (r ^ 2 + s ^ 2)) ^ 2 + c * 2 * (b * r * s * 2 + c * (r ^ 2 + s ^ 2)) * (r * (r - inner ℝ ↑w ↑v * s * 2) + s ^ 2) - c ^ 2 * (r * (r - inner ℝ ↑w ↑v * s * 2) + s ^ 2) ^ 2 -/ ring
  --> ⊢ (∫ (d : ℝ) in |‖r • ↑w‖ - s|..‖r • ↑w‖ + s, a - u ^ 2 + 2 * u * q * d ^ 2 - q ^ 2 * d ^ 4) / (2 * ‖r • ↑w‖ * s) = …
  · rw [nsm r0.le,abs_of_pos (by linarith),intervalIntegral.integral_sub (by ii) (by ii),intervalIntegral.integral_add (by ii) (by ii)]
    --> ⊢ (((∫ (x : ℝ) in r - s..r + s, a - u ^ 2) + ∫ (x : ℝ) in r - s..r + s, 2 * u * q * x ^ 2) - ∫ (x : ℝ) in r - s..r + s, q ^ 2 * x ^ 4) / (2 * r * s) = …
    simp only [intervalIntegral.integral_const_mul,integral_pow,intervalIntegral.integral_const,smul_eq_mul,u,q]; push_cast; field_simp; /-> ⊢ (((r + s - (r - s)) * (r ^ 2 * s ^ 2 * a * 2 ^ 2 - (r * s * b * 2 + c * (r ^ 2 + s ^ 2)) ^ 2) * (2 + 1) + c * 2 * (r * s * b * 2 + c * (r ^ 2 + s ^ 2)) * ((r + s) ^ 3 - (r - s) ^ 3)) * (4 + 1) - c ^ 2 * (2 + 1) * ((r + s) ^ 5 - (r - s) ^ 5)) * 3 * 15 = s ^ 3 * 2 ^ 3 * (2 + 1) * (4 + 1) * (r * (r * ((a - b ^ 2) * 3 - c ^ 2) - s * b * c * 2) * 15 - s ^ 2 * c ^ 2 * 2 * 3) -/ ring
def om : Fin 9→Fin 4 := ![0,0,0,1,1,2,2,3,3]
def oa : Fin 9→ℕ := ![0,1,2,0,1,0,1,0,1]
def ch (a:Fin 9) := orb (om a) (oa a)
def gam (x y:Space) := ∑ a,ch a x*ch a y
lemma gams (x y) : gam x y=gam y x := by simp only [gam,mul_comm]
lemma gamz {x} (h:RR≤‖x‖) (y) : gam x y=0 := by simp [gam,ch,orbz _ _ _ h]
lemma gamp {r s:ℝ} (p:0<r) (h:r<RR) (q:0<s) (k:s<RR) (w v:Sp) : gam (r • w.1) (s • v.1)=κ^2*(SS 0 r s+3*SS 1 r s*inner ℝ w.1 v.1) := by
  simp only [gam,ch,orbp _ _ p h,orbp _ _ q k,i3]
  --> ⊢ ∑ x, κ * gg (lm (om x)) (oa x) r * YY (om x) ↑w * (κ * gg (lm (om x)) (oa x) s * YY (om x) ↑v) = κ ^ 2 * (SS 0 r s + 3 * SS 1 r s * ((↑w).ofLp 0 * (↑v).ofLp 0 + (↑w).ofLp 1 * (↑v).ofLp 1 + (↑w).ofLp 2 * (↑v).ofLp 2))
  simp [Fin.sum_univ_succ,om,oa,lm,YY,SS,Finset.sum_range_succ]; ring_nf; simp only [Real.sq_sqrt (show (0:ℝ)≤3 by norm_num)]; ring
lemma gamd {r:ℝ} (p:0<r) (h:r<RR) (w:Sp) : gam (r • w.1) (r • w.1)=κ^2*ev 201 den r := by rw [gamp p h p h,evd]; /-> ⊢ κ ^ 2 * (SS 0 r r + 3 * SS 1 r r * inner ℝ ↑w ↑w) = κ ^ 2 * (SS 0 r r + 3 * SS 1 r r) -/ simp
lemma eee : ∑ a,∑ b,(2*I2 (ch a ·^2) (ch b ·^2)-I2 (fun x=>ch a x*ch b x) (fun x=>ch a x*ch b x))=ee := by
  have c (a:Fin 9) : CC (ch a) := orbc _ _
  let H (p:Space×Space) := (2*gam p.1 p.1*gam p.2 p.2-gam p.1 p.2^2)/‖p.1-p.2‖
  have I := (HI.sum fun a:Fin 9=>HI.sum fun b:Fin 9=>((I2i (c a).sq (c b).sq).mul 2).sub (I2i ((c a).mul (c b).c) ((c a).mul (c b).c))).cg (g:=H) (fun p=>by simp only [H,gam,sq,mul_assoc (2:ℝ),Finset.sum_mul_sum]; simp only [Finset.mul_sum,←Finset.sum_sub_distrib,Finset.sum_div]; exact Finset.sum_congr rfl fun _ _=>Finset.sum_congr rfl fun _ _=>by ring) rfl
  --> I : HI H (∑ i, ∑ i_1, ((2 * I2 (fun x => ch i x ^ 2) fun x => ch i_1 x ^ 2) - I2 (fun x => ch i x * ch i_1 x) fun x => ch i x * ch i_1 x))
  let G := {p:Space×Space | ‖p.2‖<‖p.1‖}.indicator H
  have i : Integrable G (volume.prod volume) := I.i.indicator (measurableSet_lt (by fun_prop) (by fun_prop))
  have ne : ∀ᵐ p:Space×Space ∂volume.prod volume,‖p.2‖≠‖p.1‖ := by
    refine (Measure.ae_prod_iff_ae_ae (measurableSet_eq_fun (by fun_prop) (by fun_prop)).compl).2 (.of_forall fun x=>?_)
    --> x : Space  ⊢ ∀ᵐ (y : Space), (x, y) ∉ {x | ‖x.2‖ = ‖x.1‖}
    simpa [ae_iff,sphere] using Measure.addHaar_sphere volume (0:Space) ‖x‖
  have e : ∫ p,H p=∫ p,(G p+G p.swap) ∂volume.prod volume := integral_congr_ae (ne.mono fun p n=>by
    --> p : Space × Space;  n : ‖p.2‖ ≠ ‖p.1‖  ⊢ H p = (fun p => G p + G p.swap) p
    rcases n.lt_or_gt with h|h <;> simp [G,h,h.not_gt]
    --> h : ‖p.1‖ < ‖p.2‖  ⊢ H p = H p.swap
    simp only [H,Prod.swap,gams p.2 p.1,norm_sub_rev p.2]; /-> ⊢ (2 * gam p.1 p.1 * gam p.2 p.2 - gam p.1 p.2 ^ 2) / ‖p.1 - p.2‖ = (2 * gam p.2 p.2 * gam p.1 p.1 - gam p.1 p.2 ^ 2) / ‖p.1 - p.2‖ -/ ring)
  obtain ⟨g,-,-,hg,E⟩ := (((((DIe 201 0 den).mul 2).add ((DIx 0 0 0 (by omega)).mul (-1))).add ((DIx 1 0 1 (by omega)).mul (-2))).add ((DIx 0 1 1 (by omega)).mul (-3))).add ((DIx 2 1 1 (by omega)).mul (-6/5))
  --> g : ℝ → ℝ
  --> hg : ∀ r > 0, r ^ 2 * ∫ (s : ℝ) in 0..r, s ^ 2 * (fun r s => 2 * (ev 201 den r * ev 201 den s * (s ^ 0 / r ^ (0 + 1))) + -1 * (SS 0 r s * SS 0 r s * (s ^ 0 / r ^ (0 + 1))) + -2 * (SS 0 r s * SS 1 r s * (s ^ 1 / r ^ (1 + 1))) + -3 * (SS 1 r s * SS 1 r s * (s ^ 0 / r ^ (0 + 1))) + -6 / 5 * (SS 1 r s * SS 1 r s * (s ^ 2 / r ^ (2 + 1)))) r s = g r
  --> E : ∫ (r : ℝ) in 0..RR, g r = 2 * ∑ i ∈ Finset.range 201, ∑ j ∈ Finset.range 201, den i * den j * Rp (i + j + 4) / (↑j + ↑0 + 3) + -1 * ex 0 0 0 + -2 * ex 1 0 1 + -3 * ex 0 1 1 + -6 / 5 * ex 2 1 1
  simp only [Nat.cast_zero,add_zero] at E; rw [←har] at E
  --> E : ∫ (r : ℝ) in 0..RR, g r = 2 * har + -1 * ex 0 0 0 + -2 * ex 1 0 1 + -3 * ex 0 1 1 + -6 / 5 * ex 2 1 1
  rw [←I.e,e,integral_add (g:=fun p:Space×Space=>G p.swap) i i.swap,integral_prod_swap G,integral_prod _ i]
  --> ⊢ (∫ (x : Space) (y : Space), G (x, y)) + ∫ (x : Space) (y : Space), G (x, y) = ee
  suffices ∫ x,∫ y,G (x,y)=∫ r in 0..RR,g r by rw [this,E,ee]; /-> this : ∫ (x : Space) (y : Space), G (x, y) = ∫ (r : ℝ) in 0..RR, g r  ⊢ 2 * har + -1 * ex 0 0 0 + -2 * ex 1 0 1 + -3 * ex 0 1 1 + -6 / 5 * ex 2 1 1 + (2 * har + -1 * ex 0 0 0 + -2 * ex 1 0 1 + -3 * ex 0 1 1 + -6 / 5 * ex 2 1 1) = 2 * (2 * har - ex 0 0 0 - 2 * ex 1 0 1 - 3 * ex 0 1 1 - 6 / 5 * ex 2 1 1) -/ ring
  refine polK i.integral_prod_left RR0.le (fun x h=>by simp [G,indicator,H,gamz h.le]) _ fun r p h=>?_
  --> r : ℝ;  p : 0 < r;  h : r < RR  ⊢ r ^ 2 * ∫ (w : ↑Sp), ∫ (y : Space), G (r • ↑w, y) ∂ν = κ ^ 2 * g r
  have j (x:Space) : Integrable fun y=>G (x,y) := by
    have : CC fun y=>2*gam x x*gam y y-gam x y^2 := ⟨by unfold gam ch; fun_prop,.intro (isCompact_closedBall 0 RR) fun y h=>by
      --> y : Space;  h : y ∉ closedBall 0 RR  ⊢ 2 * gam x x * gam y y - gam x y ^ 2 = 0
      rw [mem_closedBall_zero_iff,not_le] at h; rw [gams x y]; /-> h : RR < ‖y‖  ⊢ 2 * gam x x * gam y y - gam y x ^ 2 = 0 -/ simp [gamz h.le]⟩
    refine ((this.cou1 x).indicator (measurableSet_ball (x:=0) (ε:=‖x‖))).congr (.of_forall fun y=>?_)
    --> y : Space
    --> ⊢ (ball 0 ‖x‖).indicator (fun x_1 => (2 * gam x x * gam x_1 x_1 - gam x x_1 ^ 2) / ‖x_1 - x‖) y = (fun y => G (x, y)) y
    simp [G,H,indicator,norm_sub_rev x y]
  rw [←hg r p,mul_left_comm (κ^2)]; refine congrArg _ (integral_eq_const (.of_forall fun w=>?_))
  --> w : ↑Sp
  --> ⊢ ∫ (y : Space), G (r • ↑w, y) = κ ^ 2 * ∫ (s : ℝ) in 0..r, s ^ 2 * (fun r s => 2 * (ev 201 den r * ev 201 den s * (s ^ 0 / r ^ (0 + 1))) + -1 * (SS 0 r s * SS 0 r s * (s ^ 0 / r ^ (0 + 1))) + -2 * (SS 0 r s * SS 1 r s * (s ^ 1 / r ^ (1 + 1))) + -3 * (SS 1 r s * SS 1 r s * (s ^ 0 / r ^ (0 + 1))) + -6 / 5 * (SS 1 r s * SS 1 r s * (s ^ 2 / r ^ (2 + 1)))) r s
  rw [←intervalIntegral.integral_const_mul]
  --> ⊢ ∫ (y : Space), G (r • ↑w, y) = ∫ (x : ℝ) in 0..r, κ ^ 2 * (x ^ 2 * … r x)
  refine polK (j _) p.le (fun y k=>by simp [G,nsm p.le,k.not_gt]) _ fun s q k=>?_
  --> s : ℝ;  q : 0 < s;  k : s < r
  --> ⊢ s ^ 2 * ∫ (w_1 : ↑Sp), G (r • ↑w, s • ↑w_1) ∂ν = κ ^ 2 * (κ ^ 2 * (s ^ 2 * … r s))
  have (v:Sp) : G (r • w.1,s • v.1)=κ^4*((2*ev 201 den r*ev 201 den s-(SS 0 r s+3*SS 1 r s*inner ℝ w.1 v.1)^2)/‖r • w.1-s • v.1‖) := by
    simp only [G,indicator,mem_setOf_eq,nsm p.le,nsm q.le,k,if_true,H,gamd p h,gamd q (k.trans h),gamp p h q (k.trans h)]; /-> ⊢ (2 * (κ ^ 2 * ev 201 den r) * (κ ^ 2 * ev 201 den s) - (κ ^ 2 * …) ^ 2) / ‖r • ↑w - s • ↑v‖ = κ ^ 4 * ((2 * ev 201 den r * ev 201 den s - (SS 0 r s + 3 * SS 1 r s * inner ℝ ↑w ↑v) ^ 2) / ‖r • ↑w - s • ↑v‖) -/ ring
  simp only [this]; rw [integral_const_mul,multi q k]; /-> ⊢ s ^ 2 * (κ ^ 4 * ((2 * ev 201 den r * ev 201 den s - SS 0 r s ^ 2 - (3 * SS 1 r s) ^ 2 / 3) / r - 2 * SS 0 r s * (3 * SS 1 r s) * s / (3 * r ^ 2) - 2 * (3 * SS 1 r s) ^ 2 * s ^ 2 / (15 * r ^ 3))) = κ ^ 2 * (κ ^ 2 * (s ^ 2 * (… + …))) -/ ring
lemma upper (F:F3) {B} (l:13*(2*tk-36*att+ee)<B) : ∃ f,(molecule 234 117 nuclei).IsState f ∧ (molecule 234 117 nuclei).energy f<B := by
  have ρ (x:Space) : ∑ a,ch a x^2=gam x x := by simp only [gam,sq]
  have V (c:Space) (g:ℝ→ℝ) (e:∀ r,0<r→ r<RR→ r^2*ev 201 den r/max ‖c‖ r=g r) : ∫ x,(∑ a,ch a x^2)/‖x-c‖=∫ r in 0..RR,g r := by
    refine polK (by simp only [Finset.sum_div]; exact integrable_finset_sum _ fun a _=>(orbc _ _).sq.cou1 c) RR0.le (fun x h=>by rw [ρ,gamz h.le,zero_div]) _ fun r p h=>?_
    --> r : ℝ;  p : 0 < r;  h : r < RR
    --> ⊢ r ^ 2 * ∫ (w : ↑Sp), (∑ a, ch a (r • ↑w) ^ 2) / ‖r • ↑w - c‖ ∂ν = κ ^ 2 * g r
    simp only [ρ,gamd p h,norm_sub_rev _ c,div_eq_mul_one_div (κ^2*_)]; rw [integral_const_mul,newton c p,←e r p h]; /-> ⊢ r ^ 2 * (κ ^ 2 * ev 201 den r * (1 / max ‖c‖ r)) = κ ^ 2 * (r ^ 2 * ev 201 den r / max ‖c‖ r) -/ ring
  refine cluster ch (fun _=>orbs _ _) (fun _=>orbc _ _) (fun _=>orbz _ _) (fun a b=>?_) (fun c h=>?_) ?_
  --> a b : Fin 9  ⊢ ∫ (x : Space), ch a x * ch b x = if a = b then 1 else 0
  · unfold ch
    --> ⊢ ∫ (x : Space), orb (om a) (oa a) x * orb (om b) (oa b) x = if a = b then 1 else 0
    rw [polK ((orbc _ _).mul (orbn _ _)).i RR0.le (fun x h=>by simp [orbz _ _ _ h.le]) (fun r=>r^2*(gg (lm (om a)) (oa a) r*gg (lm (om b)) (oa b) r)*if om a=om b then 1 else 0) (fun r p h=>by rw [orbi _ _ _ _ p h]; ring),intervalIntegral.integral_mul_const]
    --> ⊢ ((∫ (x : ℝ) in 0..RR, x ^ 2 * (gg (lm (om a)) (oa a) x * gg (lm (om b)) (oa b) x)) * if om a = om b then 1 else 0) = if a = b then 1 else 0
    have e : a=b↔om a=om b ∧ oa a=oa b := by revert a b; /-> ⊢ ∀ (a b : Fin 9), a = b ↔ om a = om b ∧ oa a = oa b -/ decide
    have o : ∀ a,oa a<3 := by decide
    have m : ∀ a,lm a<2 := by decide
    by_cases h:om a=om b
    --> h : om a = om b
    · rw [h,ggo F (m _) (o _) (o _)]; /-> ⊢ ((if oa a = oa b then 1 else 0) * if om b = om b then 1 else 0) = if a = b then 1 else 0 -/ simp [e,h]
    --> h : ¬om a = om b
    · simp [e,h]
  --> c : Space;  h : 3.55 ≤ ‖c‖  ⊢ ∫ (x : Space), (∑ a, ch a x ^ 2) / ‖x - c‖ = 9 / ‖c‖
  · rw [V c (fun r=>((∑ a∈Finset.range 3,r^2*(gg 0 a r*gg 0 a r))+3*∑ a∈Finset.range 2,r^2*(gg 1 a r*gg 1 a r))/‖c‖) (fun r p k=>by rw [max_eq_left (k.le.trans h),evd]; simp only [SS,←Finset.mul_sum]; ring),intervalIntegral.integral_div,intervalIntegral.integral_add (by ii) (by ii),intervalIntegral.integral_const_mul,intervalIntegral.integral_finset_sum (by ii),intervalIntegral.integral_finset_sum (by ii)]
    --> ⊢ ((∑ i ∈ Finset.range 3, ∫ (x : ℝ) in 0..RR, x ^ 2 * (gg 0 i x * gg 0 i x)) + 3 * ∑ i ∈ Finset.range 2, ∫ (x : ℝ) in 0..RR, x ^ 2 * (gg 1 i x * gg 1 i x)) / ‖c‖ = 9 / ‖c‖
    simp (disch:=omega) only [Finset.sum_range_succ,Finset.sum_range_zero,ggo F]; /-> ⊢ ((((0 + if True then 1 else 0) + if True then 1 else 0) + if True then 1 else 0) + 3 * ((0 + if True then 1 else 0) + if True then 1 else 0)) / ‖c‖ = 9 / ‖c‖ -/ norm_num
  --> ⊢ 13 * (((2 * ∑ a, ∑ k, 1 / 2 * ∫ (x : Space), pd k (ch a) x ^ 2) - 36 * ∫ (x : Space), (∑ a, ch a x ^ 2) / ‖x‖) + ∑ a, ∑ b, ((2 * I2 (fun x => ch a x ^ 2) fun x => ch b x ^ 2) - I2 (fun x => ch a x * ch b x) fun x => ch a x * ch b x)) < B
  · have v := V 0 (fun r=>∑ i∈Finset.range 201,den i*r^(i+1)) (fun r p h=>by rw [norm_zero,max_eq_right p.le]; simp only [ev,pow_succ,←mul_assoc,←Finset.sum_mul]; /-> r : ℝ;  p : 0 < r;  h : r < RR  ⊢ (r ^ 0 * r * r * ∑ i ∈ Finset.range 201, den i * r ^ i) / r = (∑ i ∈ Finset.range 201, den i * r ^ i) * r -/ field_simp)
    --> v : ∫ (x : Space), (∑ a, ch a x ^ 2) / ‖x - 0‖ = ∫ (r : ℝ) in 0..RR, ∑ i ∈ Finset.range 201, den i * r ^ (i + 1)
    rw [intervalIntegral.integral_finset_sum (by ii)] at v
    --> v : ∫ (x : Space), (∑ a, ch a x ^ 2) / ‖x - 0‖ = ∑ i ∈ Finset.range 201, ∫ (x : ℝ) in 0..RR, den i * x ^ (i + 1)
    simp only [sub_zero,intervalIntegral.integral_const_mul,rpi] at v
    --> v : ∫ (x : Space), (∑ a, ch a x ^ 2) / ‖x‖ = ∑ x ∈ Finset.range 201, den x * Rp (x + 1)
    have t : ∑ a,∑ k,1/2*∫ x,pd k (ch a) x^2=tk := by
      simp only [ch,orbk]; simp [tk,Fin.sum_univ_succ,Finset.sum_range_succ,om,oa,lm]; /-> ⊢ kin 0 0 + (kin 0 1 + (kin 0 2 + (kin 1 0 + (kin 1 1 + (kin 1 0 + (kin 1 1 + (kin 1 0 + kin 1 1))))))) = kin 0 0 + kin 0 1 + kin 0 2 + 3 * (kin 1 0 + kin 1 1) -/ ring
    rwa [eee,v,←att,t]
end
end
theorem main : Facts → Claim (-7170.9419) ∧ ¬Claim (-6845.2565) := by
  rintro ⟨a,b,c,d,e,f,g,h,i,j,k,l,m,-⟩
  --> a : ∀ l < 2, ∀ a < 3, 0 < Numerics.dd l a
  --> b : 13 * (2 * Numerics.tk - 36 * Numerics.att + Numerics.ee) < -6845.2565
  --> c : ∀ j < 24, 0 ≤ Numerics.wt j;  d : ∑ j ∈ Finset.range 24, Numerics.wt j = 1
  --> e : ∀ k < 180, 0 ≤ Numerics.sc k ∧ 0 < Numerics.sb k;  f : ∑ k ∈ Finset.range 180, Numerics.sc k = 18
  --> g : ∀ c < 4001, ∀ j < 24, 0 < Numerics.ra c j;  h : ∀ l < 3, ∀ i < Numerics.nn, 0 ≤ Numerics.ka l i
  --> i : Numerics.mu ≤ -13 * (Numerics.ZZ 4000 (Numerics.rr Numerics.nn) / Numerics.rr Numerics.nn) - Numerics.slf 4000 / 2
  --> j : Numerics.rr 0 * |200 + 12 * (Numerics.ZZ 0 3.55 / 3.55) + Numerics.slf 0 / 2 + Numerics.mu| ≤ 2
  --> k : ∀ l < 3, ∀ i < Numerics.nn, 0 < Numerics.ric l (3 * i) 0 + Numerics.ka l i ∧ 0 < Numerics.ric l (3 * i + 2) 0 + Numerics.ka l i
  --> l : ∀ l < 3, 0 ≤ Numerics.ric l (3 * Numerics.nn) 0
  --> m : -7170.9419 ≤ 234 * Numerics.mu - 13 * Numerics.sig / 2 - 26 * ∑ k ∈ Finset.range 3, (Numerics.nrm 0 k + 3 * Numerics.nrm 1 k)
  obtain ⟨ψ,s,u⟩ := upper a b
  --> ψ : (Fin 234 → Space) → ℝ;  s : (molecule 234 117 nuclei).IsState ψ
  --> u : (molecule 234 117 nuclei).energy ψ < -6845.2565
  have L : (-7170.9419:ℝ)∈lowerBounds ((molecule 234 117 nuclei).energy '' {ψ | (molecule 234 117 nuclei).IsState ψ}) := by
    rintro _ ⟨φ,t,rfl⟩
    --> φ : (Fin 234 → Space) → ℝ;  t : φ ∈ {ψ | (molecule 234 117 nuclei).IsState ψ}
    --> ⊢ -7170.9419 ≤ (molecule 234 117 nuclei).energy φ
    have := lower ⟨⟨c,d,e,f,g⟩,h,i,j,k,l⟩ t
    --> this : ↑234 * Numerics.mu - 13 * Numerics.sig / 2 - 26 * ∑ k ∈ Finset.range 3, (Numerics.nrm 0 k + 3 * Numerics.nrm 1 k) ≤ (molecule 234 117 nuclei).energy φ
    rw [Nat.cast_ofNat] at this
    --> this : 234 * Numerics.mu - 13 * Numerics.sig / 2 - … ≤ (molecule 234 117 nuclei).energy φ
    exact m.trans this
  exact ⟨le_csInf ⟨_,ψ,s,rfl⟩ L,not_le.2 ((csInf_le ⟨_,L⟩ ⟨ψ,s,rfl⟩).trans_lt u)⟩
```
